# Energy of the cluster BeLiH₄⁻: bounds proved in Lean

## Problem

I want rigorous lower and upper bounds on the ground-state energy of the cluster BeLiH₄⁻, in hartree. It has 12 electrons, whose total spin is free. The Hamiltonian is the nonrelativistic Coulomb one, with fixed point nuclei, and the energy includes their repulsion. The Lean file below gives their positions in bohr.

## Result

The exact value is between -34.8278 and -24.3876. The bounds differ by 30% of the size of the lower one.

## The claim in Lean 4

```lean
import Mathlib

open MeasureTheory

abbrev Space := EuclideanSpace ℝ (Fin 3)

/-- `N` quantum particles: their masses, their potential energy, and a condition on their wave function. -/
structure Particles (N : ℕ) where
  mass : Fin N → ℝ
  potential : (Fin N → Space) → ℝ
  Allowed : ((Fin N → Space) → ℝ) → Prop

def Particles.IsState {N : ℕ} (S : Particles N) (ψ : (Fin N → Space) → ℝ) : Prop :=
  ContDiff ℝ (⊤ : ℕ∞) ψ ∧ HasCompactSupport ψ ∧ S.Allowed ψ ∧ ∫ x, ψ x ^ 2 = 1

noncomputable def kinetic {N : ℕ} (mass : Fin N → ℝ) (ψ : (Fin N → Space) → ℝ)
    (x : Fin N → Space) : ℝ :=
  ∑ i, ∑ k, fderiv ℝ ψ x (Pi.single i (EuclideanSpace.single k 1)) ^ 2 / (2 * mass i)

noncomputable def Particles.energy {N : ℕ} (S : Particles N) (ψ : (Fin N → Space) → ℝ) : ℝ :=
  ∫ x, (kinetic S.mass ψ x + S.potential x * ψ x ^ 2)

noncomputable def Particles.groundEnergy {N : ℕ} (S : Particles N) : ℝ :=
  sInf (S.energy '' {ψ | S.IsState ψ})

/-- The Pauli principle for electrons, of which the first `up` have spin up and the rest spin down. -/
def Pauli {N : ℕ} (up : ℕ) (ψ : (Fin N → Space) → ℝ) : Prop :=
  ∀ i j : Fin N, i ≠ j → (i.val < up ↔ j.val < up) → ∀ x, ψ (x ∘ Equiv.swap i j) = -ψ x

/-- The Coulomb energy of electrons at `x`, among nuclei given as (charge, position). -/
noncomputable def coulomb {N : ℕ} (nuclei : List (ℝ × Space)) (x : Fin N → Space) : ℝ :=
  ∑ i, ((∑ j ∈ Finset.Iio i, 1 / ‖x i - x j‖) - (nuclei.map fun n => n.1 / ‖x i - n.2‖).sum)

/-- The Coulomb repulsion of the nuclei, with each pair counted once. -/
noncomputable def nuclearRepulsion : List (ℝ × Space) → ℝ
  | [] => 0
  | n :: rest => (rest.map fun m => n.1 * m.1 / ‖n.2 - m.2‖).sum + nuclearRepulsion rest

/-- `N` electrons, `up` of them with spin up, among fixed nuclei. -/
noncomputable def molecule (N up : ℕ) (nuclei : List (ℝ × Space)) : Particles N where
  mass _ := 1
  potential x := coulomb nuclei x + nuclearRepulsion nuclei
  Allowed := Pauli up

/-- The same particles, with a further condition on their wave function. -/
def Particles.restrict {N : ℕ} (S : Particles N) (P : ((Fin N → Space) → ℝ) → Prop) : Particles N :=
  { S with Allowed := fun ψ => S.Allowed ψ ∧ P ψ }

/-- The same particles, with `V` added to their potential energy. -/
def Particles.perturb {N : ℕ} (S : Particles N) (V : (Fin N → Space) → ℝ) : Particles N :=
  { S with potential := fun x => S.potential x + V x }

/-- The energy levels, by the min-max principle. They are counted from 0, with multiplicity. -/
noncomputable def Particles.level {N : ℕ} (S : Particles N) (k : ℕ) : ℝ :=
  sInf {E | ∃ ψ : Fin (k + 1) → (Fin N → Space) → ℝ, ∀ c : Fin (k + 1) → ℝ, ∑ a, c a ^ 2 = 1 →
    S.IsState (∑ a, c a • ψ a) ∧ S.energy (∑ a, c a • ψ a) ≤ E}

noncomputable def mean {N : ℕ} (f ψ : (Fin N → Space) → ℝ) : ℝ :=
  ∫ x, f x * ψ x ^ 2

/-- The value of `A` in the ground state, or its least value if there are several: the lower limit of
`A ψ` as the energy of `ψ` tends to the lowest. -/
noncomputable def Particles.groundValue {N : ℕ} (S : Particles N) (A : ((Fin N → Space) → ℝ) → ℝ) : ℝ :=
  sSup {a | ∃ ε > 0, ∀ ψ, S.IsState ψ → S.energy ψ ≤ S.groundEnergy + ε → a ≤ A ψ}

noncomputable def nuclei : List (ℝ × Space) :=
  [(4, !₂[0, 0, 1.973]), (3, !₂[0, 0, -2.525]), (1, !₂[0, 0, -5.739]),
   (1, !₂[0, -2.179, 0.42]), (1, !₂[0, 0, 4.583]), (1, !₂[0, 2.179, 0.42])]

noncomputable def quantity : ℝ :=
  (molecule 12 6 nuclei).groundEnergy

def Claim (bound : ℝ) : Prop :=
  bound ≤ quantity
```

## Numerical facts

These assertions were checked in ball arithmetic. The proof assumes them, as the proposition `Facts` about exact real numbers, with their definitions in the namespace `Numerics`. A body of `...` stands for an array in the certificate.

```python
# Left out here: 88 repetitive lines, which define qm_gauss_derivative, qm_gauss_coefficient, qm_boys_down, qm_hermite_coulomb, qm_expansion, qm_product, qm_overlap, qm_slopes, qm_triple, qm_exp_moment, qm_exp_tail, qm_exp_between and more.

def D(j:Nat,k:Nat)->Real: ...
def Z(j:Nat)->Real:
    return (real(4) if j==0 else real(3) if j==1 else real(1) if j==2 else real(1) if j==3 else real(1) if j==4 else real(1) if j==5 else real(0))
@table(25,3)
def X(j:Nat,k:Nat)->Real:
    return ((real(0) if k==0 else real(0) if k==1 else real(1.973)) if j==0 else (real(0) if k==0 else real(0) if k==1 else real(-2.525)) if j==1 else (real(0) if k==0 else real(0) if k==1 else real(-5.739)) if j==2 else (real(0) if k==0 else real(-2.179) if k==1 else real(0.42)) if j==3 else (real(0) if k==0 else real(0) if k==1 else real(4.583)) if j==4 else (real(0) if k==0 else real(2.179) if k==1 else real(0.42)) if j==5 else D(j,k))
NR=sum(Z(a)*Z(b)/sqrt(sum((X(a,k)-X(b,k))**2 for k in range(3))) for a in range(6) for b in range(a))

def mu0()->Real: ...
def ed(i:Nat)->Real: ...
mu=mu0()
def sc(m:Real,r:Real)->Real:
    return 2*m/sqrt(pi)*boys(0,m**2*r**2)
def cell(c0:Real,c1:Real,c2:Real,h0:Real,h1:Real,h2:Real)->Nat:
    h=sqrt(h0**2+h1**2+h2**2)
    @table(25)
    def r0(j:Nat)->Real:
        return sqrt((c0-X(j,0))**2+(c1-X(j,1))**2+(c2-X(j,2))**2)
    @table(25)
    def Em(j:Nat)->Real:
        return (exp((-D(j,6))*(r0(j))))
    @table(25)
    def Er(j:Nat)->Real:
        return (exp((-D(j,6))*(r0(j)))*(exp(abs(-D(j,6))*(h))-1))
    @table(2)
    def tm(j:Nat)->Real:
        return (exp((-D(j,12))*((r0(j))*(r0(j)))))
    @table(2)
    def tr(j:Nat)->Real:
        return (exp((-D(j,12))*((r0(j))*(r0(j))))*(exp(abs(-D(j,12))*(abs(r0(j))*(h)+(h)*(abs(r0(j))+(h))))-1))
    wm=((real(1))-(sum(((D(j,11))*(tm(j))) for j in range(2))))
    wr=((sum((abs(D(j,11))*(tr(j))) for j in range(2))))
    G0m=((sum((((D(j,4))*(Em(j)))*((c0-X(j,0))/r0(j))) for j in range(6)))+(sum(((D(j,5))*((Em(j))*(c0-X(j,0)))) for j in range(25))))
    G0r=((sum((abs((D(j,4))*(Em(j)))*((h0+h)/r0(j))+(abs(D(j,4))*(Er(j)))*(abs((c0-X(j,0))/r0(j))+((h0+h)/r0(j)))) for j in range(6)))+(sum((abs(D(j,5))*(abs(Em(j))*(h0)+(Er(j))*(abs(c0-X(j,0))+(h0)))) for j in range(25))))
    P0m=(sum(((((real(2))*(D(j,12)))*(D(j,11)))*((tm(j))*(c0-X(j,0)))) for j in range(2)))
    P0r=(sum((abs(((real(2))*(D(j,12)))*(D(j,11)))*(abs(tm(j))*(h0)+(tr(j))*(abs(c0-X(j,0))+(h0)))) for j in range(2)))
    G1m=((sum((((D(j,4))*(Em(j)))*((c1-X(j,1))/r0(j))) for j in range(6)))+(sum(((D(j,5))*((Em(j))*(c1-X(j,1)))) for j in range(25))))
    G1r=((sum((abs((D(j,4))*(Em(j)))*((h1+h)/r0(j))+(abs(D(j,4))*(Er(j)))*(abs((c1-X(j,1))/r0(j))+((h1+h)/r0(j)))) for j in range(6)))+(sum((abs(D(j,5))*(abs(Em(j))*(h1)+(Er(j))*(abs(c1-X(j,1))+(h1)))) for j in range(25))))
    P1m=(sum(((((real(2))*(D(j,12)))*(D(j,11)))*((tm(j))*(c1-X(j,1)))) for j in range(2)))
    P1r=(sum((abs(((real(2))*(D(j,12)))*(D(j,11)))*(abs(tm(j))*(h1)+(tr(j))*(abs(c1-X(j,1))+(h1)))) for j in range(2)))
    G2m=((sum((((D(j,4))*(Em(j)))*((c2-X(j,2))/r0(j))) for j in range(6)))+(sum(((D(j,5))*((Em(j))*(c2-X(j,2)))) for j in range(25))))
    G2r=((sum((abs((D(j,4))*(Em(j)))*((h2+h)/r0(j))+(abs(D(j,4))*(Er(j)))*(abs((c2-X(j,2))/r0(j))+((h2+h)/r0(j)))) for j in range(6)))+(sum((abs(D(j,5))*(abs(Em(j))*(h2)+(Er(j))*(abs(c2-X(j,2))+(h2)))) for j in range(25))))
    P2m=(sum(((((real(2))*(D(j,12)))*(D(j,11)))*((tm(j))*(c2-X(j,2)))) for j in range(2)))
    P2r=(sum((abs(((real(2))*(D(j,12)))*(D(j,11)))*(abs(tm(j))*(h2)+(tr(j))*(abs(c2-X(j,2))+(h2)))) for j in range(2)))
    dvm=(sum(((Em(j))*((((real(3))*(D(j,5)))-((D(j,6))*(D(j,4))))-(((D(j,6))*(D(j,5)))*(r0(j))))) for j in range(25)))
    dvr=(sum((abs(Em(j))*((abs((D(j,6))*(D(j,5)))*(h)))+(Er(j))*(abs((((real(3))*(D(j,5)))-((D(j,6))*(D(j,4))))-(((D(j,6))*(D(j,5)))*(r0(j))))+((abs((D(j,6))*(D(j,5)))*(h))))) for j in range(25)))
    regm=((sum(((D(j,11))*(((((real(0.5))*(D(j,12)))*(D(j,12)))*((tm(j))*((r0(j))*(r0(j)))))-((((real(1.5))*(D(j,12)))+(((real(0.125))*(D(j,13)))*(D(j,13))))*(tm(j))))) for j in range(2)))+((real(0.5))*(((wm)*((dvm)-((((G0m)*(G0m))+((G1m)*(G1m)))+((G2m)*(G2m)))))+((((P0m)*(G0m))+((P1m)*(G1m)))+((P2m)*(G2m))))))
    regr=((sum((abs(D(j,11))*((abs(((real(0.5))*(D(j,12)))*(D(j,12)))*(abs(tm(j))*(abs(r0(j))*(h)+(h)*(abs(r0(j))+(h)))+(tr(j))*(abs((r0(j))*(r0(j)))+(abs(r0(j))*(h)+(h)*(abs(r0(j))+(h))))))+(abs(((real(1.5))*(D(j,12)))+(((real(0.125))*(D(j,13)))*(D(j,13))))*(tr(j))))) for j in range(2)))+(abs(real(0.5))*((abs(wm)*((dvr)+(((abs(G0m)*(G0r)+(G0r)*(abs(G0m)+(G0r)))+(abs(G1m)*(G1r)+(G1r)*(abs(G1m)+(G1r))))+(abs(G2m)*(G2r)+(G2r)*(abs(G2m)+(G2r)))))+(wr)*(abs((dvm)-((((G0m)*(G0m))+((G1m)*(G1m)))+((G2m)*(G2m))))+((dvr)+(((abs(G0m)*(G0r)+(G0r)*(abs(G0m)+(G0r)))+(abs(G1m)*(G1r)+(G1r)*(abs(G1m)+(G1r))))+(abs(G2m)*(G2r)+(G2r)*(abs(G2m)+(G2r)))))))+(((abs(P0m)*(G0r)+(P0r)*(abs(G0m)+(G0r)))+(abs(P1m)*(G1r)+(P1r)*(abs(G1m)+(G1r))))+(abs(P2m)*(G2r)+(P2r)*(abs(G2m)+(G2r)))))))
    @table(6)
    def sm(j:Nat)->Real:
        return ((-Z(j))+(((wm)*((D(j,4))*(Em(j))))+((((D(j,11))*(D(j,13)))*(tm(j))) if j<2 else real(0))))
    @table(6)
    def sr(j:Nat)->Real:
        return (((abs(wm)*(abs(D(j,4))*(Er(j)))+(wr)*(abs((D(j,4))*(Em(j)))+(abs(D(j,4))*(Er(j)))))+((abs((D(j,11))*(D(j,13)))*(tr(j))) if j<2 else real(0))))
    v=0.000001+1/(0.001+sum(D(j,9)/(D(j,10)+r0(j))**2 for j in range(25)))**2
    return 1 if (h<1.01 or h<0.2013*r0(0)) and 0<v and all(0<r0(j) for j in range(25)) and 0<=wm-wr and sum(0 if 0<=sm(j)-sr(j) or h<r0(j) else 1 for j in range(6))==0 and mu<=regm-regr+sum((sm(j)-sr(j))/(r0(j)+h if 0<=sm(j)-sr(j) else r0(j)-h) for j in range(6))+(sum(D(j,7)*(erf(1/sqrt(v+D(j,8))*(r0(j)+h))/(r0(j)+h)) for j in range(25))-1/sqrt(2*pi*v)) else 0
def far(n:Nat)->Real:
    @table(25)
    def Em(j:Nat)->Real:
        return (real(0))
    @table(25)
    def Er(j:Nat)->Real:
        return (0.000001)
    @table(2)
    def tm(j:Nat)->Real:
        return (real(0))
    @table(2)
    def tr(j:Nat)->Real:
        return (0.000001)
    wm=((real(1))-(sum(((D(j,11))*(tm(j))) for j in range(2))))
    wr=((sum((abs(D(j,11))*(tr(j))) for j in range(2))))
    G0m=((sum((((D(j,4))*(Em(j)))*(real(0))) for j in range(6)))+(sum(((D(j,5))*(real(0))) for j in range(25))))
    G0r=((sum((abs((D(j,4))*(Em(j)))*(real(1))+(abs(D(j,4))*(Er(j)))*(abs(real(0))+(real(1)))) for j in range(6)))+(sum((abs(D(j,5))*(0.000001)) for j in range(25))))
    P0m=(sum(((((real(2))*(D(j,12)))*(D(j,11)))*(real(0))) for j in range(2)))
    P0r=(sum((abs(((real(2))*(D(j,12)))*(D(j,11)))*(0.000001)) for j in range(2)))
    G1m=((sum((((D(j,4))*(Em(j)))*(real(0))) for j in range(6)))+(sum(((D(j,5))*(real(0))) for j in range(25))))
    G1r=((sum((abs((D(j,4))*(Em(j)))*(real(1))+(abs(D(j,4))*(Er(j)))*(abs(real(0))+(real(1)))) for j in range(6)))+(sum((abs(D(j,5))*(0.000001)) for j in range(25))))
    P1m=(sum(((((real(2))*(D(j,12)))*(D(j,11)))*(real(0))) for j in range(2)))
    P1r=(sum((abs(((real(2))*(D(j,12)))*(D(j,11)))*(0.000001)) for j in range(2)))
    G2m=((sum((((D(j,4))*(Em(j)))*(real(0))) for j in range(6)))+(sum(((D(j,5))*(real(0))) for j in range(25))))
    G2r=((sum((abs((D(j,4))*(Em(j)))*(real(1))+(abs(D(j,4))*(Er(j)))*(abs(real(0))+(real(1)))) for j in range(6)))+(sum((abs(D(j,5))*(0.000001)) for j in range(25))))
    P2m=(sum(((((real(2))*(D(j,12)))*(D(j,11)))*(real(0))) for j in range(2)))
    P2r=(sum((abs(((real(2))*(D(j,12)))*(D(j,11)))*(0.000001)) for j in range(2)))
    dvm=(sum((((((real(3))*(D(j,5)))-((D(j,6))*(D(j,4))))*(Em(j)))-(((D(j,6))*(D(j,5)))*(real(0)))) for j in range(25)))
    dvr=(sum(((abs(((real(3))*(D(j,5)))-((D(j,6))*(D(j,4))))*(Er(j)))+(abs((D(j,6))*(D(j,5)))*(0.000001))) for j in range(25)))
    regm=((sum(((D(j,11))*(((((real(0.5))*(D(j,12)))*(D(j,12)))*(real(0)))-((((real(1.5))*(D(j,12)))+(((real(0.125))*(D(j,13)))*(D(j,13))))*(tm(j))))) for j in range(2)))+((real(0.5))*(((wm)*((dvm)-((((G0m)*(G0m))+((G1m)*(G1m)))+((G2m)*(G2m)))))+((((P0m)*(G0m))+((P1m)*(G1m)))+((P2m)*(G2m))))))
    regr=((sum((abs(D(j,11))*((abs(((real(0.5))*(D(j,12)))*(D(j,12)))*(0.000001))+(abs(((real(1.5))*(D(j,12)))+(((real(0.125))*(D(j,13)))*(D(j,13))))*(tr(j))))) for j in range(2)))+(abs(real(0.5))*((abs(wm)*((dvr)+(((abs(G0m)*(G0r)+(G0r)*(abs(G0m)+(G0r)))+(abs(G1m)*(G1r)+(G1r)*(abs(G1m)+(G1r))))+(abs(G2m)*(G2r)+(G2r)*(abs(G2m)+(G2r)))))+(wr)*(abs((dvm)-((((G0m)*(G0m))+((G1m)*(G1m)))+((G2m)*(G2m))))+((dvr)+(((abs(G0m)*(G0r)+(G0r)*(abs(G0m)+(G0r)))+(abs(G1m)*(G1r)+(G1r)*(abs(G1m)+(G1r))))+(abs(G2m)*(G2r)+(G2r)*(abs(G2m)+(G2r)))))))+(((abs(P0m)*(G0r)+(P0r)*(abs(G0m)+(G0r)))+(abs(P1m)*(G1r)+(P1r)*(abs(G1m)+(G1r))))+(abs(P2m)*(G2r)+(P2r)*(abs(G2m)+(G2r)))))))
    return min(wm-wr,((regm)+(sum((((-Z(j))+(((wm)*((D(j,4))*(Em(j))))+((((D(j,11))*(D(j,13)))*(tm(j))) if j<2 else real(0))))*(real(0))) for j in range(6))))-((regr)+(sum((abs((-Z(j))+(((wm)*((D(j,4))*(Em(j))))+((((D(j,11))*(D(j,13)))*(tm(j))) if j<2 else real(0))))*(0.000001)+(((abs(wm)*(abs(D(j,4))*(Er(j)))+(wr)*(abs((D(j,4))*(Em(j)))+(abs(D(j,4))*(Er(j)))))+((abs((D(j,11))*(D(j,13)))*(tr(j))) if j<2 else real(0))))*(abs(real(0))+(0.000001))) for j in range(6))))-0.001-mu)
def tree(n:Nat,c0:Real,c1:Real,c2:Real,h0:Real,h1:Real,h2:Real)->Nat:
    return 0 if n==0 else 1 if cell(c0,c1,c2,h0,h1,h2)==1 else (1 if tree(n-1,c0-h0/2,c1,c2,h0/2,h1,h2)==1 and tree(n-1,c0+h0/2,c1,c2,h0/2,h1,h2)==1 else 0) if h1<=h0 and h2<=h0 else (1 if tree(n-1,c0,c1-h1/2,c2,h0,h1/2,h2)==1 and tree(n-1,c0,c1+h1/2,c2,h0,h1/2,h2)==1 else 0) if h2<=h1 else (1 if tree(n-1,c0,c1,c2-h2/2,h0,h1,h2/2)==1 and tree(n-1,c0,c1,c2+h2/2,h0,h1,h2/2)==1 else 0)
def ec(i:Nat)->Real:
    return (ed(i+1)+ed(i))/2
def eh(i:Nat)->Real:
    return (ed(i+1)-ed(i))/2
assert all(0.001<=D(j,6) and 0.001<=D(j,12) and 0<=D(j,7) and 0<D(j,8) for j in range(25))
assert all(abs(X(j,k))<=100 for j in range(25) for k in range(3))
assert 0<=far(0)
assert ed(0)<=-2000000000000 and 2000000000000<=ed(30)
assert all(ed(i//30%30+1)<=0 or ed(i%30+1)<=0 or tree(200,ec(i//30%30),ec(i%30),ec(i//900),eh(i//30%30),eh(i%30),eh(i//900))==1 for i in range(27000))
def pm(s:Nat,j:Nat)->Nat: ...
assert all(pm(s,j)<25 and pm(s,pm(s,j))==j and Z(pm(s,j))==Z(j) and all(k<4 or D(pm(s,j),k)==D(j,k) for k in range(14)) and (6<=j or pm(s,j)==(8-j if s==1 and (j==3 or j==5) else j)) and (j<6 or all(X(pm(s,j),k)==(-X(j,k) if k==s else X(j,k)) for k in range(3))) for s in range(2) for j in range(25))

assert all(0<D(j,11) and 0<D(j,12) and 0<D(j,13) for j in range(2))
assert all(j<6 or D(j,4)==0 for j in range(25))
TR=sum(D(j,11)*(3/8*(D(j,13)**2-3*D(j,12)+45/4*D(j,12)**2/D(j,13)**2)) for j in range(2))
DD=sum(D(a,7)*sc(1/sqrt(D(a,8)+D(b,8)),0 if a==b else sqrt(sum((X(a,k)-X(b,k))**2 for k in range(3))))*D(b,7) for a in range(25) for b in range(25))
EL=12*mu-2*TR-DD/2+NR

def BB(p:Nat,k:Nat)->Real: ...
def CC(i:Nat,p:Nat)->Real: ...
@table(49,49)
def pp(p:Nat,q:Nat)->Real:
    return BB(p,3)+BB(q,3)
@table(49,49,3)
def pc(p:Nat,q:Nat,k:Nat)->Real:
    return (BB(p,3)*BB(p,k)+BB(q,3)*BB(q,k))/pp(p,q)
@table(49,49)
def pk(p:Nat,q:Nat)->Real:
    return prod(qm_product(BB(p,3),BB(p,k),0,BB(q,3),BB(q,k),0,0) for k in range(3))
@table(49,49)
def SS(p:Nat,q:Nat)->Real:
    return prod(qm_overlap(BB(p,3),BB(p,k),0,BB(q,3),BB(q,k),0) for k in range(3))
def hh(p:Nat,q:Nat)->Real:
    return sum(prod(qm_slopes(BB(p,3),BB(p,k),0,BB(q,3),BB(q,k),0) if k==l else qm_overlap(BB(p,3),BB(p,k),0,BB(q,3),BB(q,k),0) for k in range(3))/2 for l in range(3))-sum(Z(j)*(2*pi/pp(p,q)*(pk(p,q)*boys(0,pp(p,q)*sum((pc(p,q,k)-X(j,k))**2 for k in range(3))))) for j in range(6))
def gg(p:Nat,q:Nat,r:Nat,s:Nat)->Real:
    a=pp(p,q)
    b=pp(r,s)
    return 2*pi**2*sqrt(pi/(a+b))/(a*b)*(pk(p,q)*(pk(r,s)*boys(0,a*b/(a+b)*sum((pc(p,q,k)-pc(r,s,k))**2 for k in range(3)))))
@table(6,6)
def WW(i:Nat,j:Nat)->Real:
    return sum(CC(j,p)*sum(SS(p,q)*CC(i,q) for q in range(49)) for p in range(49))-sum(WW(k,j)*WW(k,i)/WW(k,k) for k in range(i))
@table(6,49)
def UU(i:Nat,p:Nat)->Real:
    return (CC(i,p)-sum(WW(k,i)/sqrt(WW(k,k))*UU(k,p) for k in range(i)))/sqrt(WW(i,i))
@table(49,49)
def PP(p:Nat,q:Nat)->Real:
    return sum(UU(i,p)*UU(i,q) for i in range(6))
EU=NR+sum((PP(p,q)+PP(p,q))*hh(p,q) for p in range(49) for q in range(49))+sum(((PP(p,q)+PP(p,q))*(PP(r,s)+PP(r,s))-PP(p,s)*PP(q,r)-PP(p,s)*PP(q,r))*gg(p,q,r,s) for p in range(49) for q in range(49) for r in range(49) for s in range(49))/2
assert all(0<BB(p,3) for p in range(49))
assert all(0<WW(i,i) for i in range(6))

assert -34.8278<=show(EL) and show(EU)<-24.3876
```

The certificate's arrays, by value or by size: pm: 2 × 25; D: 25 × 14; mu0 = -0.535; ed: 31; BB: 49 × 4; CC: 6 × 49.

The calls to `show` printed:

```text
[-34.82056890296678218835180 +/- 2.92e-16]
[-24.38768611837371868070190 +/- 1.25e-13]
```

## Proof

Comments that start with `-->` or `/->` are Lean's own output: what is new in the first goal and its hypotheses before the next tactic, apart from very long entries. In them, … is a subterm that hasn't changed since that goal or hypothesis was last shown.

```lean
-- Left out here: 1356 repetitive declarations (Config, unit, unitOf, …, admits_confined).
section
open QM Finset Numerics

noncomputable def RR (j:ℕ):Space := .toLp 2 fun k=>X j k
lemma RR_eq (j:ℕ): !₂[X j 0,X j 1,X j 2]=RR j := by ext k; /-> k : Fin 3  ⊢ !₂[X j 0, X j 1, X j 2].ofLp k = (RR j).ofLp k -/ fin_cases k <;> rfl
lemma nuc : nuclei=nucleiOf 6 Z X := rfl
lemma nr : nuclearRepulsion nuclei=NR := by rw [nuc,nuclearRepulsion_nucleiOf]; /-> ⊢ ∑ a ∈ range 6, ∑ b ∈ range a, Z a * Z b / √(∑ k ∈ range 3, (X a k - X b k) ^ 2) = NR -/ rfl
lemma nsq (x:Space): ‖x‖^2=∑ k,x k^2 := by simp [EuclideanSpace.norm_sq_eq]
lemma nrt (x:Space): ‖x‖=√(∑ k,x k^2) := by rw [←nsq]; simp
end

-- Module Ball
section
open QM Finset Numerics

def Nr (x m r:ℝ):Prop := |x-m| ≤ r
namespace Nr
variable {x y m n r s:ℝ}
lemma lo (h:Nr x m r):m-r ≤ x := by unfold Nr at *; grind
lemma hi (h:Nr x m r):x ≤ m+r := by unfold Nr at *; grind
lemma add (h:Nr x m r) (g:Nr y n s):Nr (x+y) (m+n) (r+s) := by unfold Nr at *; grind
lemma sub (h:Nr x m r) (g:Nr y n s):Nr (x-y) (m-n) (r+s) := by unfold Nr at *; grind
lemma cadd (c:ℝ) (h:Nr x m r):Nr (c+x) (c+m) r := by unfold Nr at *; grind
lemma csub (c:ℝ) (h:Nr x m r):Nr (c-x) (c-m) r := by unfold Nr at *; grind
lemma subc (c:ℝ) (h:Nr x m r):Nr (x-c) (m-c) r := by unfold Nr at *; /-> h : |x - m| ≤ r  ⊢ |x - c - (m - c)| ≤ r -/ grind
lemma cmul (c:ℝ) (h:Nr x m r):Nr (c*x) (c*m) (|c| *r) := by unfold Nr at *; rw [←mul_sub,abs_mul]; gcongr
lemma mul (h:Nr x m r) (g:Nr y n s):Nr (x*y) (m*n) (|m| *s+r*(|n|+s)) := by
  unfold Nr at *
  have :|y| ≤ |n|+s := by grind
  have :0 ≤ r := by grind
  rw [show x*y-m*n=m*(y-n)+(x-m)*y by ring]
  refine (abs_add_le _ _).trans ?_
  rw [abs_mul,abs_mul]; gcongr
lemma sum {f g h:ℕ→ℝ} (n:ℕ) (hn:n ≤ 25) (H:∀j<25,Nr (f j) (g j) (h j)):Nr (∑ j∈range n,f j) (∑ j∈range n,g j) (∑ j∈range n,h j) := by
  rw [Nr,←sum_sub_distrib]
  --> ⊢ |∑ x ∈ range n, (f x - g x)| ≤ ∑ j ∈ range n, h j
  exact (abs_sum_le_sum_abs _ _).trans (sum_le_sum fun j hj=>H j (by grind))
lemma ite (p:Prop) [Decidable p] (h:Nr x m r):Nr (if p then x else 0) (if p then m else 0) (if p then r else 0) := by
  split_ifs; exact h; /-> h✝ : ¬p  ⊢ Nr 0 0 0 -/ simp [Nr]
lemma fac (h:Nr (n*x-s*(x*y)) m r):Nr (x*(n-s*y)) m r := by convert h using 1; /-> ⊢ x * (n - s * y) = n * x - s * (x * y) -/ ring
lemma exp (h:Nr x m r):Nr (Real.exp x) (Real.exp m) (Real.exp m*(Real.exp r-1)) := by
  have :Nr (Real.exp (x-m)) 1 (Real.exp r-1) := abs_le.2 ⟨by linarith [h.lo,Real.add_one_le_exp r,Real.add_one_le_exp (x-m)],by gcongr; /-> ⊢ x - m ≤ r -/ linarith [h.hi]⟩
  simpa [←Real.exp_add] using this.cmul (Real.exp m)
lemma dv1 (b:|x| ≤ y):|x/y| ≤ 1 := by
  rw [abs_div]; /-> ⊢ |x| / |y| ≤ 1 -/ exact div_le_one_of_le₀ (b.trans (le_abs_self _)) (abs_nonneg _)
lemma dir (h:Nr x m r) (g:Nr y n s) (p:0<n) (b:|x| ≤ y):Nr (x/y) (m/n) ((r+s)/n) := by
  have e:x/y*y=x := by by_cases z:y=0 <;> simp_all
  have a:=g.cmul (x/y)
  --> a : Nr (x / y * y) (x / y * n) (|x / y| * s)
  rw [e] at a
  --> a : Nr x (x / y * n) (|x / y| * s)
  have := mul_le_of_le_one_left ((abs_nonneg _).trans g) (dv1 b)
  --> this : |x / y| * s ≤ s
  rw [Nr,show x/y-m/n=(x/y*n-m)/n by field_simp,abs_div,abs_of_pos p]
  --> ⊢ |x / y * n - m| / n ≤ (r + s) / n
  gcongr
  --> ⊢ |x / y * n - m| ≤ r + s
  exact abs_le.2 ⟨by linarith [a.hi,h.lo],by linarith [a.lo,h.hi]⟩
lemma quo (h:Nr x m r) (g:Nr y n s) (p:0<y) (b:0 ≤ m-r ∨ s<n):(m-r)/(if 0 ≤ m-r then n+s else n-s) ≤ x*(1/y) := by
  have :=g.lo; have :=g.hi; have :=h.lo
  --> this✝¹ : n - s ≤ y;  this✝ : y ≤ n + s;  this : m - r ≤ x
  rw [mul_one_div]
  --> ⊢ ((m - r) / if 0 ≤ m - r then n + s else n - s) ≤ x / y
  refine le_trans ?_ (div_le_div_of_nonneg_right h.lo p.le)
  --> ⊢ ((m - r) / if 0 ≤ m - r then n + s else n - s) ≤ (m - r) / y
  split_ifs with c
  --> c : 0 ≤ m - r  ⊢ (m - r) / (n + s) ≤ (m - r) / y
  · gcongr
  --> c : ¬0 ≤ m - r  ⊢ (m - r) / (n - s) ≤ (m - r) / y
  · have :=b.resolve_left c
    --> this : s < n
    rw [div_le_div_iff₀ (by linarith) p]; /-> ⊢ (m - r) * y ≤ (m - r) * (n - s) -/ nlinarith
lemma half (h:Nr x m r):Nr x (m-r/2) (r/2) ∨ Nr x (m+r/2) (r/2) := by unfold Nr at *; grind
end Nr
noncomputable def rr (x:Space) (j:ℕ) := ‖x-RR j‖
lemma yle (x:Space) (j:ℕ) (k:Fin 3):|x k-X j k| ≤ rr x j := PiLp.norm_apply_le (x-RR j) k
lemma dir0 (x:Space) (j:ℕ) (k:Fin 3):Nr ((x k-X j k)/rr x j) 0 1 := by
  simpa [Nr] using Nr.dv1 (yle x j k)
lemma tiny {r z:ℝ} (h:1e12 ≤ r) (g:z ≤  -(r/1000)): Nr (Real.exp z) 0 0.000001 ∧ Nr (Real.exp z*r) 0 0.000001 ∧ Nr (Real.exp z*(r*r)) 0 0.000001 ∧ ∀y,|y| ≤ r→Nr (Real.exp z*y) 0 0.000001 := by
  have p:0<r := by linarith
  have e:=Real.exp_pos z
  --> e : 0 < Real.exp z
  have a:=(Real.pow_div_factorial_le_exp (r/1000) (by positivity) 4).trans (Real.exp_le_exp.2 (show _ ≤  -z by linarith))
  --> a : (r / 1000) ^ 4 / ↑(Nat.factorial 4) ≤ Real.exp (-z)
  have b:=mul_le_mul_of_nonneg_left a e.le
  --> b : Real.exp z * ((r / 1000) ^ 4 / ↑(Nat.factorial 4)) ≤ Real.exp z * Real.exp (-z)
  rw [←Real.exp_add] at b
  --> b : Real.exp z * ((r / 1000) ^ 4 / ↑(Nat.factorial 4)) ≤ Real.exp (z + -z)
  norm_num [Nat.factorial] at b
  --> b : Real.exp z * ((r / 1000) ^ 4 / 24) ≤ 1
  have c:Real.exp z*(r*r)*1e12^2 ≤ Real.exp z*(r*r)*r^2 := by gcongr
  have d:Real.exp z*(r*r) ≤ 0.000001 := by linarith
  have f:Real.exp z*r ≤ 0.000001 := by nlinarith [mul_pos e p]
  simp only [Nr,sub_zero,abs_mul,abs_of_pos e,abs_of_pos p]
  --> ⊢ Real.exp z ≤ 1e-6 ∧ Real.exp z * r ≤ 1e-6 ∧ Real.exp z * (r * r) ≤ 1e-6 ∧ ∀ (y : ℝ), |y| ≤ r → Real.exp z * |y| ≤ 1e-6
  exact ⟨by nlinarith,f,d,fun y hy=>le_trans (by gcongr) f⟩
lemma scanti {m r s:ℝ} (hm:0 ≤ m) (hr:0 ≤ r) (h:r ≤ s):softCoulomb m s ≤ softCoulomb m r := by
  refine mul_le_mul_of_nonneg_left (intervalIntegral.integral_mono_on hm (Continuous.intervalIntegrable (by fun_prop) _ _) (Continuous.intervalIntegrable (by fun_prop) _ _) fun t _=>?_) (by positivity)
  simp only [neg_mul]; gcongr
lemma if1 {p:Prop} {i:Decidable p} (h:(if p then 1 else 0:ℕ)=1):p := by by_contra c; simp [c] at h
noncomputable def ww (x:Space):ℝ := (((1:ℝ)-(∑ j∈range 2,((D j 11)*((Real.exp ((-D j 12)*((rr x j)*(rr x j)))))))))
noncomputable def rg (x:Space):ℝ := (((∑ j∈range 2,((D j 11)*(((((0.5:ℝ)*(D j 12))*(D j 12))*(((Real.exp ((-D j 12)*((rr x j)*(rr x j)))))*((rr x j)*(rr x j))))-((((1.5:ℝ)*(D j 12))+(((0.125:ℝ)*(D j 13))*(D j 13)))*((Real.exp ((-D j 12)*((rr x j)*(rr x j)))))))))+((0.5:ℝ)*(((((1:ℝ)-(∑ j∈range 2,((D j 11)*((Real.exp ((-D j 12)*((rr x j)*(rr x j)))))))))*(((∑ j∈range 25,(((Real.exp ((-D j 6)*(rr x j))))*((((3:ℝ)*(D j 5))-((D j 6)*(D j 4)))-(((D j 6)*(D j 5))*(rr x j))))))-((((((∑ j∈range 6,(((D j 4)*((Real.exp ((-D j 6)*(rr x j)))))*((x 0-X j 0)/rr x j)))+(∑ j∈range 25,((D j 5)*(((Real.exp ((-D j 6)*(rr x j))))*(x 0-X j 0))))))*(((∑ j∈range 6,(((D j 4)*((Real.exp ((-D j 6)*(rr x j)))))*((x 0-X j 0)/rr x j)))+(∑ j∈range 25,((D j 5)*(((Real.exp ((-D j 6)*(rr x j))))*(x 0-X j 0)))))))+((((∑ j∈range 6,(((D j 4)*((Real.exp ((-D j 6)*(rr x j)))))*((x 1-X j 1)/rr x j)))+(∑ j∈range 25,((D j 5)*(((Real.exp ((-D j 6)*(rr x j))))*(x 1-X j 1))))))*(((∑ j∈range 6,(((D j 4)*((Real.exp ((-D j 6)*(rr x j)))))*((x 1-X j 1)/rr x j)))+(∑ j∈range 25,((D j 5)*(((Real.exp ((-D j 6)*(rr x j))))*(x 1-X j 1))))))))+((((∑ j∈range 6,(((D j 4)*((Real.exp ((-D j 6)*(rr x j)))))*((x 2-X j 2)/rr x j)))+(∑ j∈range 25,((D j 5)*(((Real.exp ((-D j 6)*(rr x j))))*(x 2-X j 2))))))*(((∑ j∈range 6,(((D j 4)*((Real.exp ((-D j 6)*(rr x j)))))*((x 2-X j 2)/rr x j)))+(∑ j∈range 25,((D j 5)*(((Real.exp ((-D j 6)*(rr x j))))*(x 2-X j 2))))))))))+(((((∑ j∈range 2,((((2:ℝ)*(D j 12))*(D j 11))*(((Real.exp ((-D j 12)*((rr x j)*(rr x j)))))*(x 0-X j 0)))))*(((∑ j∈range 6,(((D j 4)*((Real.exp ((-D j 6)*(rr x j)))))*((x 0-X j 0)/rr x j)))+(∑ j∈range 25,((D j 5)*(((Real.exp ((-D j 6)*(rr x j))))*(x 0-X j 0)))))))+(((∑ j∈range 2,((((2:ℝ)*(D j 12))*(D j 11))*(((Real.exp ((-D j 12)*((rr x j)*(rr x j)))))*(x 1-X j 1)))))*(((∑ j∈range 6,(((D j 4)*((Real.exp ((-D j 6)*(rr x j)))))*((x 1-X j 1)/rr x j)))+(∑ j∈range 25,((D j 5)*(((Real.exp ((-D j 6)*(rr x j))))*(x 1-X j 1))))))))+(((∑ j∈range 2,((((2:ℝ)*(D j 12))*(D j 11))*(((Real.exp ((-D j 12)*((rr x j)*(rr x j)))))*(x 2-X j 2)))))*(((∑ j∈range 6,(((D j 4)*((Real.exp ((-D j 6)*(rr x j)))))*((x 2-X j 2)/rr x j)))+(∑ j∈range 25,((D j 5)*(((Real.exp ((-D j 6)*(rr x j))))*(x 2-X j 2))))))))))))
noncomputable def G0 (x:Space):ℝ := (((∑ j∈range 6,(((D j 4)*((Real.exp ((-D j 6)*(rr x j)))))*((x 0-X j 0)/rr x j)))+(∑ j∈range 25,((D j 5)*(((Real.exp ((-D j 6)*(rr x j))))*(x 0-X j 0))))))
noncomputable def G1 (x:Space):ℝ := (((∑ j∈range 6,(((D j 4)*((Real.exp ((-D j 6)*(rr x j)))))*((x 1-X j 1)/rr x j)))+(∑ j∈range 25,((D j 5)*(((Real.exp ((-D j 6)*(rr x j))))*(x 1-X j 1))))))
noncomputable def G2 (x:Space):ℝ := (((∑ j∈range 6,(((D j 4)*((Real.exp ((-D j 6)*(rr x j)))))*((x 2-X j 2)/rr x j)))+(∑ j∈range 25,((D j 5)*(((Real.exp ((-D j 6)*(rr x j))))*(x 2-X j 2))))))
noncomputable def P0 (x:Space):ℝ := ((∑ j∈range 2,((((2:ℝ)*(D j 12))*(D j 11))*(((Real.exp ((-D j 12)*((rr x j)*(rr x j)))))*(x 0-X j 0)))))
noncomputable def P1 (x:Space):ℝ := ((∑ j∈range 2,((((2:ℝ)*(D j 12))*(D j 11))*(((Real.exp ((-D j 12)*((rr x j)*(rr x j)))))*(x 1-X j 1)))))
noncomputable def P2 (x:Space):ℝ := ((∑ j∈range 2,((((2:ℝ)*(D j 12))*(D j 11))*(((Real.exp ((-D j 12)*((rr x j)*(rr x j)))))*(x 2-X j 2)))))
noncomputable def dvv (x:Space):ℝ := ((∑ j∈range 25,(((Real.exp ((-D j 6)*(rr x j))))*((((3:ℝ)*(D j 5))-((D j 6)*(D j 4)))-(((D j 6)*(D j 5))*(rr x j))))))

noncomputable def sg (x:Space) (j:ℕ):ℝ := (((-Z j)+(((((1:ℝ)-(∑ j∈range 2,((D j 11)*((Real.exp ((-D j 12)*((rr x j)*(rr x j)))))))))*((D j 4)*((Real.exp ((-D j 6)*(rr x j))))))+(if j<2 then (((D j 11)*(D j 13))*((Real.exp ((-D j 12)*((rr x j)*(rr x j)))))) else 0))))
noncomputable def LL (x:Space) := rg x+∑ j∈range 6,sg x j*(1/rr x j)
noncomputable def ons (x:Space) (v:ℝ) := ∑ j∈range 25,D j 7*softCoulomb (1/√(v+D j 8)) (rr x j)-1/√(2*Real.pi*v)
end

-- Module An
section
open QM Finset Numerics

set_option maxHeartbeats 2000000
macro "fp":tactic => `(tactic|fun_prop (disch:=first|assumption|positivity))
noncomputable def ga (a:ℝ) (R x:Space) := Real.exp (-a*‖x-R‖^2)
@[fun_prop] lemma ga_s (a R):ContDiff ℝ (⊤:ℕ∞) (ga a R) := (contDiff_const.mul ((contDiff_id.sub contDiff_const).norm_sq ℝ)).exp
@[fun_prop] lemma ga_d (a R):Differentiable ℝ (ga a R) := (ga_s a R).differentiable (by simp)
lemma ga_t {a:ℝ} (h:0<a) (R):Tempered (ga a R) := by unfold ga; /-> ⊢ Tempered fun x => Real.exp (-a * ‖x - R‖ ^ 2) -/ fp
lemma ga_p (a R k):pd (unit k) (ga a R)=fun x=>(-2*a)*(x k-R k)*ga a R x := by
  ext x
  have d:DifferentiableAt ℝ (fun y:Space=>‖y-R‖^2) x := (differentiableAt_id.sub_const R).norm_sq ℝ
  unfold ga
  rw [pd_exp (d.const_mul _),pd_mul (by fun_prop) d,pd_norm_sq]
  simp [pd_const]; ring
lemma ga_2 (a R x):ga a R x=ga (a/2) R x^2 := by unfold ga; rw [←Real.exp_nat_mul]; congr 1; push_cast; /-> ⊢ -a * ‖x - R‖ ^ 2 = 2 * (-(a / 2) * ‖x - R‖ ^ 2) -/ ring
noncomputable def cv (a K:ℝ) (R x:Space) := ga a R x*(a^2*‖x-R‖^2/2-3*a/2-K^2/8+K/‖x-R‖)
noncomputable def cf (a K:ℝ) (R x:Space) := Real.exp (-K*‖x-R‖)*ga (a/2) R x
lemma cv_w {a:ℝ} (h:0<a) (K R):Weight (cv a K R) := by have :=ga_t h R; unfold cv; /-> this : Tempered (ga a R)  ⊢ Weight fun x => ga a R x * (a ^ 2 * ‖x - R‖ ^ 2 / 2 - 3 * a / 2 - K ^ 2 / 8 + K / ‖x - R‖) -/ fp
lemma cf_r {a K:ℝ} (h:0<a) (k:0<K) (R):Rapid (cf a K R) := by have :=ga_t (half_pos h) R; unfold cf; /-> this : Tempered (ga (a / 2) R)  ⊢ Rapid fun x => Real.exp (-K * ‖x - R‖) * ga (a / 2) R x -/ fp
lemma core {a K:ℝ} (h:0<a) (k:0<K) (R) {u:Space→ℝ} (hu:Test u):
    ∫ x,cv a K R x*u x^2 ≤ (∫ x,ga a R x*gradSq u x)/2+3*K^5/(8*Real.pi)*(∫ x,cf a K R x*u x)^2 := by
  have t:=ga_t (half_pos h) R
  --> t : Tempered (ga (a / 2) R)
  have tu:=hu.trial
  --> tu : Trial u
  have T:Test fun x=>ga (a/2) R x*u x := ⟨(ga_s _ _).mul hu.smooth,hu.compact.mul_left⟩
  have g:=hydrogen_gap k R T
  --> g : (-K ^ 2 / 8 * ∫ (x : Space), (ga (a / 2) R x * u x) ^ 2) - 3 * K ^ 5 / (8 * Real.pi) * (∫ (x : Space), Real.exp (-K * ‖x - R‖) * (ga (a / 2) R x * u x)) ^ 2 ≤ form₁ (fun x => -K / ‖x - R‖) (fun x => ga (a / 2) R x * u x) fun x => ga (a / 2) R x * u x
  have p (k x):pd (unit k) (pd (unit k) (ga (a/2) R)) x=(a^2*(x k-R k)^2-a)*ga (a/2) R x := by
    rw [ga_p]
    --> ⊢ pd (unit k) (fun x => -2 * (a / 2) * (x.ofLp k - R.ofLp k) * ga (a / 2) R x) x = …
    simp (disch:=fun_prop) only [pd_mul,pd_sub,pd_const,pd_coord,ga_p]
    --> ⊢ ((0 * (a / 2) + -2 * 0) * (x.ofLp k - R.ofLp k) + -2 * (a / 2) * ((if True then 1 else 0) - 0)) * ga (a / 2) R x + … * (-2 * (a / 2) * (x.ofLp k - R.ofLp k) * ga (a / 2) R x) = …
    simp [unit]; /-> ⊢ -(2 * (a / 2) * ga (a / 2) R x) + 2 * (a / 2) * (x.ofLp k - R.ofLp k) * (2 * (a / 2) * (x.ofLp k - R.ofLp k) * ga (a / 2) R x) = … -/ ring
  rw [form₁_eq (by fp) T.trial T.trial] at g
  --> g : … ≤ ∑ k, (∫ (x : Space), pd (unit k) (fun x => ga (a / 2) R x * u x) x * pd (unit k) (fun x => ga (a / 2) R x * u x) x) / 2 + ∫ (x : Space), -K / ‖x - R‖ * (ga (a / 2) R x * u x * (ga (a / 2) R x * u x))
  simp only [←sq,integral_pd_mul_sq (ga_s _ _) hu,p] at g
  --> g : … ≤ ∑ x, ((∫ (x_1 : Space), ga (a / 2) R x_1 ^ 2 * pd (unit x) u x_1 ^ 2) - ∫ (x_1 : Space), ga (a / 2) R x_1 * ((a ^ 2 * (x_1.ofLp x - R.ofLp x) ^ 2 - a) * ga (a / 2) R x_1) * u x_1 ^ 2) / 2 + ∫ (x : Space), -K / ‖x - R‖ * (ga (a / 2) R x * u x) ^ 2
  have e:∫ x,(ga (a/2) R x^2*gradSq u x/2-cv a K R x*u x^2)=∫ x,((∑ k,(ga (a/2) R x^2*pd (unit k) u x^2-ga (a/2) R x*((a^2*(x k-R k)^2-a)*ga (a/2) R x)*u x^2)/2)+ -K/‖x-R‖*(ga (a/2) R x*u x)^2+K^2/8*(ga (a/2) R x*u x)^2) := by
    congr 1; ext x
    --> x : Space
    --> ⊢ ga (a / 2) R x ^ 2 * gradSq u x / 2 - cv a K R x * u x ^ 2 = ∑ k, (ga (a / 2) R x ^ 2 * pd (unit k) u x ^ 2 - ga (a / 2) R x * ((a ^ 2 * (x.ofLp k - R.ofLp k) ^ 2 - a) * ga (a / 2) R x) * u x ^ 2) / 2 + -K / ‖x - R‖ * (ga (a / 2) R x * u x) ^ 2 + K ^ 2 / 8 * (ga (a / 2) R x * u x) ^ 2
    simp only [cv,ga_2 a,nsq,gradSq,Fin.sum_univ_three,PiLp.sub_apply]; ring
  have :=cv_w h K R
  --> this : Weight (cv a K R)
  simp (disch:=fun_prop) only [integral_add,integral_sub,integral_finsetSum,integral_div,integral_const_mul] at e
  simp only [cf,ga_2 a,mul_assoc] at *
  --> g : … ≤ ∑ x, (… - ∫ (x_1 : Space), ga (a / 2) R x_1 * (… * (ga (a / 2) R x_1 * u x_1 ^ 2))) / 2 + …
  --> ⊢ ∫ (x : Space), cv a K R x * u x ^ 2 ≤ (∫ (x : Space), ga (a / 2) R x ^ 2 * gradSq u x) / 2 + 3 * K ^ 5 / (8 * Real.pi) * (∫ (x : Space), Real.exp (-K * ‖x - R‖) * (ga (a / 2) R x * u x)) ^ 2
  linarith
lemma wmul {f g w:Space→ℝ} {v} (h:WeakDeriv v f g) (t:Tempered w) (s:ContDiff ℝ (⊤:ℕ∞) w):WeakDeriv v (fun x=>w x*f x) fun x=>w x*g x+pd v w x*f x := by
  have a:=h.weight; have b:=h.weight'
  --> a : Weight f;  b : Weight g
  refine ⟨by fp,by fp,fun u hu=>?_⟩
  --> u : Space → ℝ;  hu : Test u
  --> ⊢ ∫ (x : Space), w x * f x * pd v u x = -∫ (x : Space), (w x * g x + pd v w x * f x) * u x
  have :=hu.trial
  --> this : Trial u
  have e:=h.by_parts (fun x=>w x*u x) ⟨s.mul hu.smooth,hu.compact.mul_left⟩
  --> e : ∫ (x : Space), f x * pd v (fun x => w x * u x) x = -∫ (x : Space), g x * (w x * u x)
  simp only [pd_mul (s.differentiable (by simp) _) (hu.smooth.differentiable (by simp) _),mul_add,add_mul] at e ⊢
  --> e : ∫ (x : Space), f x * (pd v w x * u x) + f x * (w x * pd v u x) = -∫ (x : Space), g x * (w x * u x)
  --> ⊢ ∫ (x : Space), w x * f x * pd v u x = -∫ (x : Space), w x * g x * u x + pd v w x * f x * u x
  rw [integral_add (by fp) (by fp)] at e ⊢
  --> e : (∫ (a : Space), f a * (pd v w a * u a)) + ∫ (a : Space), f a * (w a * pd v u a) = -∫ (x : Space), g x * (w x * u x)
  --> ⊢ ∫ (x : Space), w x * f x * pd v u x = -((∫ (a : Space), w a * g a * u a) + ∫ (a : Space), pd v w a * f a * u a)
  simp only [mul_comm,mul_left_comm,mul_assoc] at e ⊢
  --> e : (∫ (a : Space), f a * (u a * pd v w a)) + … = -∫ (x : Space), g x * (w x * u x)
  --> ⊢ ∫ (x : Space), f x * (w x * pd v u x) = -((∫ (a : Space), g a * (w a * u a)) + ∫ (a : Space), f a * (u a * pd v w a))
  linarith
lemma fld {b:ℝ} (h:0<b) (c d:ℝ) (R:Space):∃g:Fin 3→Space→ℝ,(∀k,WeakDeriv (unit k) (fun x=>(c+d*‖x-R‖)*Real.exp (-b*‖x-R‖)/‖x-R‖*(x-R) k) (g k)) ∧ ∀x,0<‖x-R‖→∑ k,g k x=Real.exp (-b*‖x-R‖)*(3*d-b*c-b*d*‖x-R‖)+c*(2*Real.exp (-b*‖x-R‖)/‖x-R‖) := by
  refine ⟨_,WeakDeriv.radial (g:=fun r=>(c+d*r)*Real.exp (-b*r)) (g':=fun r=>(d-b*(c+d*r))*Real.exp (-b*r)) R Set.countable_empty (by fun_prop) (fun r _ _=>?_) (by
    --> ⊢ Weight fun x => (c + d * ‖x - R‖) * Real.exp (-b * ‖x - R‖) / ‖x - R‖
    have :Tempered fun x:Space=>(c+d*‖x-R‖)*Real.exp (-b*‖x-R‖) := by fp
    simpa only [mul_one_div] using (Hardy.weight R).1.slow_mul this.slow) (by fp),fun x p=>?_⟩
  --> r : ℝ;  x✝¹ : r > 0;  x✝ : r ∉ ∅
  --> ⊢ HasDerivAt (fun r => (c + d * r) * Real.exp (-b * r)) ((d - b * (c + d * r)) * Real.exp (-b * r)) r
  · exact ((((hasDerivAt_id' r).const_mul d).const_add c).mul ((hasDerivAt_id' r).const_mul (-b)).exp).congr_deriv (by ring)
  --> x : Space;  p : 0 < ‖x - R‖
  --> ⊢ ∑ k, (… + ((d - b * (c + d * ‖x - R‖)) * Real.exp (-b * ‖x - R‖) - (c + d * ‖x - R‖) * Real.exp (-b * ‖x - R‖) / ‖x - R‖) * ((x - R).ofLp k / ‖x - R‖) ^ 2) = …
  · simp only [sum_add_distrib,←mul_sum,div_pow,←sum_div,←nsq]
    --> ⊢ ((c + d * ‖x - R‖) * ∑ i, Real.exp (-b * ‖x - R‖)) / ‖x - R‖ + … * (‖x - R‖ ^ 2 / ‖x - R‖ ^ 2) = …
    simp only [Fin.sum_univ_three]; field_simp; /-> ⊢ (c + d * ‖x - R‖) * (1 + 1 + 1) + (‖x - R‖ * (d - (c + d * ‖x - R‖) * b) - (c + d * ‖x - R‖)) = ‖x - R‖ * (d * 3 - c * b - d * ‖x - R‖ * b) + c * 2 -/ ring
lemma trc {a K:ℝ} (h:0<a) (k:0<K) (R):3*K^5/(8*Real.pi)*∫ x,cf a K R x^2 ≤ 3/8*(K^2-3*a+45/4*a^2/K^2) := by
  have k2:0<2*K := by positivity
  let f (n:ℕ) (x:Space):=‖x-R‖^n*Real.exp (-(2*K)*‖x-R‖)
  have i (n):Integrable (f n) := by unfold f; /-> ⊢ Integrable (fun x => ‖x - R‖ ^ n * Real.exp (-(2 * K) * ‖x - R‖)) volume -/ fp
  have m (n):∫ x,f n x=4*Real.pi*((1/(2*K))^(n+3)*(n+2).factorial) := by
    have g:=Real.integral_rpow_mul_exp_neg_mul_Ioi (a:=((n+2:ℕ):ℝ)+1) (by positivity) k2
    --> g : ∫ (t : ℝ) in Set.Ioi 0, t ^ (↑(n + 2) + 1 - 1) * Real.exp (-(2 * K * t)) = (1 / (2 * K)) ^ (↑(n + 2) + 1) * Real.Gamma (↑(n + 2) + 1)
    rw [Real.Gamma_nat_eq_factorial,add_sub_cancel_right,←Nat.cast_succ] at g
    --> g : ∫ (t : ℝ) in Set.Ioi 0, t ^ ↑(n + 2) * Real.exp (-(2 * K * t)) = (1 / (2 * K)) ^ ↑(n + 2).succ * ↑(n + 2).factorial
    simp only [Real.rpow_natCast] at g
    --> g : ∫ (t : ℝ) in Set.Ioi 0, t ^ (n + 2) * Real.exp (-(2 * K * t)) = (1 / (2 * K)) ^ (n + 2).succ * ↑(n + 2).factorial
    unfold f
    --> ⊢ ∫ (x : Space), ‖x - R‖ ^ n * Real.exp (-(2 * K) * ‖x - R‖) = …
    rw [integral_sub_right_eq_self (fun x:Space=>‖x‖^n*Real.exp (-(2*K)*‖x‖)),integral_fun_norm_addHaar volume (fun r=>r^n*Real.exp (-(2*K)*r)),←g]
    --> ⊢ Module.finrank ℝ Space • volume.real (Metric.ball 0 1) • ∫ (y : ℝ) in Set.Ioi 0, y ^ (Module.finrank ℝ Space - 1) • (y ^ n * Real.exp (-(2 * K) * y)) = 4 * Real.pi * ∫ (t : ℝ) in Set.Ioi 0, t ^ (n + 2) * Real.exp (-(2 * K * t))
    simp [Measure.real,←mul_assoc,←pow_add,add_comm 2 n]
    --> ⊢ 3 * (ENNReal.ofReal (Real.pi * 4 / 3)).toReal = 4 * Real.pi ∨ ∫ (y : ℝ) in Set.Ioi 0, y ^ (n + 2) * Real.exp (-(2 * K * y)) = 0
    left; rw [ENNReal.toReal_ofReal (by positivity)]; /-> ⊢ 3 * (Real.pi * 4 / 3) = 4 * Real.pi -/ ring
  have :=cf_r h k R
  --> this : Rapid (cf a K R)
  have b:∫ x,cf a K R x^2 ≤ ∫ x,(f 0 x-a*f 2 x+a^2/2*f 4 x) := by
    refine integral_mono (by fp) (by fp) fun x=>?_
    --> x : Space  ⊢ cf a K R x ^ 2 ≤ f 0 x - a * f 2 x + a ^ 2 / 2 * f 4 x
    have q (y:ℝ) (p:0 ≤ y):Real.exp (-y) ≤ 1-y+y^2/2 := by
      rw [Real.exp_neg,inv_le_iff_one_le_mul₀ (Real.exp_pos _)]
      --> ⊢ 1 ≤ (1 - y + y ^ 2 / 2) * Real.exp y
      have :0 ≤ 1-y+y^2/2 := by nlinarith [sq_nonneg (y-1)]
      nlinarith [mul_le_mul_of_nonneg_left (Real.quadratic_le_exp_of_nonneg p) this,pow_nonneg p 4]
    have e:cf a K R x^2=Real.exp (-(2*K)*‖x-R‖)*Real.exp (-(a*‖x-R‖^2)) := by
      simp only [cf,ga,sq,←Real.exp_add]; congr 1; /-> ⊢ -K * ‖x - R‖ + -(a / 2) * (‖x - R‖ * ‖x - R‖) + (-K * ‖x - R‖ + -(a / 2) * (‖x - R‖ * ‖x - R‖)) = -(2 * K) * ‖x - R‖ + -(a * (‖x - R‖ * ‖x - R‖)) -/ ring
    simp only [e,f]
    --> ⊢ Real.exp (-(2 * K) * ‖x - R‖) * Real.exp (-(a * ‖x - R‖ ^ 2)) ≤ ‖x - R‖ ^ 0 * Real.exp (-(2 * K) * ‖x - R‖) - a * (‖x - R‖ ^ 2 * Real.exp (-(2 * K) * ‖x - R‖)) + a ^ 2 / 2 * (‖x - R‖ ^ 4 * Real.exp (-(2 * K) * ‖x - R‖))
    exact (mul_le_mul_of_nonneg_left (q _ (by positivity)) (Real.exp_pos _).le).trans (le_of_eq (by ring))
  rw [integral_add (by fp) (by fp),integral_sub (by fp) (by fp),integral_const_mul,integral_const_mul,m,m,m] at b
  --> b : ∫ (x : Space), cf a K R x ^ 2 ≤ 4 * Real.pi * ((1 / (2 * K)) ^ (0 + 3) * ↑(0 + 2).factorial) - a * (4 * Real.pi * ((1 / (2 * K)) ^ (2 + 3) * ↑(2 + 2).factorial)) + a ^ 2 / 2 * (4 * Real.pi * ((1 / (2 * K)) ^ (4 + 3) * ↑(4 + 2).factorial))
  refine (mul_le_mul_of_nonneg_left b (by positivity)).trans (le_of_eq ?_)
  --> ⊢ 3 * K ^ 5 / (8 * Real.pi) * (4 * Real.pi * ((1 / (2 * K)) ^ (0 + 3) * ↑(0 + 2).factorial) - a * (4 * Real.pi * ((1 / (2 * K)) ^ (2 + 3) * ↑(2 + 2).factorial)) + a ^ 2 / 2 * (4 * Real.pi * ((1 / (2 * K)) ^ (4 + 3) * ↑(4 + 2).factorial))) = …
  norm_num [Nat.factorial]; field_simp; /-> ⊢ 4 ^ 2 * (K ^ 2 * 2 ^ 3 * (K ^ 2 * 2 ^ 3 - a * 24) + a ^ 2 * 720) = 2 ^ 8 * (K ^ 2 * 4 * (K ^ 2 - 3 * a) + a ^ 2 * 45) -/ ring
end

-- Module Cell
def Cell.Facts : Prop :=
  (∀ «j» : ℕ, «j» < (25 : ℕ) → (((0.001 : ℝ) ≤ (Numerics.«D» «j» (6 : ℕ))) ∧ (((0.001 : ℝ) ≤ (Numerics.«D» «j» (12 : ℕ))) ∧ (((0 : ℝ) ≤ (Numerics.«D» «j» (7 : ℕ))) ∧ ((0 : ℝ) < (Numerics.«D» «j» (8 : ℕ))))))) ∧
  (∀ «j» : ℕ, «j» < (25 : ℕ) → (∀ «k» : ℕ, «k» < (3 : ℕ) → … (the rest restates the numerics in Lean)
section
open QM Finset Numerics

lemma if0 {p:Prop} {i:Decidable p} (h:(if p then 0 else 1:ℕ)=0):p := by by_contra c; simp [c] at h
def Good (x:Space) := 0 ≤ ww x ∧ ∃v>0,mu ≤ LL x+ons x v
set_option maxHeartbeats 2000000
lemma cell_ok (F:Cell.Facts) (x:Space) (nz:∀j<25,0<rr x j) {c0 c1 c2 h0 h1 h2:ℝ} (H0:Nr (x 0) c0 h0) (H1:Nr (x 1) c1 h1) (H2:Nr (x 2) c2 h2) (C:cell c0 c1 c2 h0 h1 h2=1):Good x := by
  have hr (j:ℕ):Nr (rr x j) (√((c0-X j 0)^2+(c1-X j 1)^2+(c2-X j 2)^2)) (√(h0^2+h1^2+h2^2)) := by
    have a:=abs_norm_sub_norm_le (x-RR j) (!₂[c0,c1,c2]-RR j)
    rw [sub_sub_sub_cancel_right,nrt (!₂[c0,c1,c2]-_),nrt (x-!₂[c0,c1,c2]),Fin.sum_univ_three,Fin.sum_univ_three] at a
    have q {a b c:ℝ} (h:Nr a b c):(a-b)^2 ≤ c^2 := sq_le_sq.2 (le_trans h (le_abs_self _))
    exact a.trans (Real.sqrt_le_sqrt (add_le_add (add_le_add (q H0) (q H1)) (q H2)))
  obtain ⟨-,hv,hp,hw,hs,hm⟩ := if1 C
  have a:=((Nr.csub (1:ℝ) (Nr.sum 2 (by norm_num) fun j hj=>(Nr.cmul (D j 11) ((Nr.exp (Nr.cmul (-D j 12) (Nr.mul (hr j) (hr j)))))))))
  have b:=((Nr.add (Nr.sum 2 (by norm_num) fun j hj=>(Nr.cmul (D j 11) (Nr.sub (Nr.cmul (((0.5:ℝ)*(D j 12))*(D j 12)) (Nr.mul ((Nr.exp (Nr.cmul (-D j 12) (Nr.mul (hr j) (hr j))))) (Nr.mul (hr j) (hr j)))) (Nr.cmul (((1.5:ℝ)*(D j 12))+(((0.125:ℝ)*(D j 13))*(D j 13))) ((Nr.exp (Nr.cmul (-D j 12) (Nr.mul (hr j) (hr j))))))))) (Nr.cmul (0.5:ℝ) (Nr.add (Nr.mul ((Nr.csub (1:ℝ) (Nr.sum 2 (by norm_num) fun j hj=>(Nr.cmul (D j 11) ((Nr.exp (Nr.cmul (-D j 12) (Nr.mul (hr j) (hr j))))))))) (Nr.sub ((Nr.sum 25 (by norm_num) fun j hj=>(Nr.mul ((Nr.exp (Nr.cmul (-D j 6) (hr j)))) (Nr.csub (((3:ℝ)*(D j 5))-( … (3240 more characters)
  refine ⟨le_trans hw a.lo,_,hv,le_trans hm (add_le_add (add_le_add b.lo (sum_le_sum fun j hj=>?_)) (sub_le_sub_right (sum_le_sum fun j hj=>?_) _))⟩
  · have c:=((Nr.cadd (-Z j) (Nr.add (Nr.mul ((Nr.csub (1:ℝ) (Nr.sum 2 (by norm_num) fun j hj=>(Nr.cmul (D j 11) ((Nr.exp (Nr.cmul (-D j 12) (Nr.mul (hr j) (hr j))))))))) (Nr.cmul (D j 4) ((Nr.exp (Nr.cmul (-D j 6) (hr j)))))) (Nr.ite (j<2) (Nr.cmul ((D j 11)*(D j 13)) ((Nr.exp (Nr.cmul (-D j 12) (Nr.mul (hr j) (hr j))))))))))
    exact c.quo (hr j) (nz j (lt_of_lt_of_le (mem_range.1 hj) (by norm_num))) (if0 (sum_eq_zero_iff.1 hs j hj))
  · refine mul_le_mul_of_nonneg_left ?_ (F.1 j (mem_range.1 hj)).2.2.1
    exact (softCoulomb_eq_erf _ ((nz j (lt_of_lt_of_le (mem_range.1 hj) (by norm_num))).trans_le (hr j).hi).ne').ge.trans (scanti (by positivity) (nz j (lt_of_lt_of_le (mem_range.1 hj) (by norm_num))).le (hr j).hi)
lemma far_ok (F:Cell.Facts) (x:Space) (h:∀j<25,1e12 ≤ rr x j):Good x := by
  have H (j) (hj:j<25):=tiny (z:= -D j 6*rr x j) (h j hj) (by nlinarith [h j hj,(F.1 j hj).1])
  --> H : ∀ j < 25, Nr (Real.exp (-D j 6 * rr x j)) 0 1e-6 ∧ Nr (Real.exp (-D j 6 * rr x j) * rr x j) 0 1e-6 ∧ Nr (Real.exp (-D j 6 * rr x j) * (rr x j * rr x j)) 0 1e-6 ∧ ∀ (y : ℝ), |y| ≤ rr x j → Nr (Real.exp (-D j 6 * rr x j) * y) 0 1e-6
  have J (j) (hj:j<25):=tiny (z:= -D j 12*(rr x j*rr x j)) (h j hj) (by
    --> j : ℕ;  hj : j < 25  ⊢ -D j 12 * (rr x j * rr x j) ≤ -(rr x j / 1000)
    have :rr x j ≤ rr x j*rr x j := by nlinarith [h j hj]
    nlinarith [mul_self_nonneg (rr x j),(F.1 j hj).2.1])
  --> J : ∀ j < 25, Nr (Real.exp (-D j 12 * (rr x j * rr x j))) 0 1e-6 ∧ Nr (Real.exp (-D j 12 * (rr x j * rr x j)) * rr x j) 0 1e-6 ∧ Nr (Real.exp (-D j 12 * (rr x j * rr x j)) * (rr x j * rr x j)) 0 1e-6 ∧ ∀ (y : ℝ), |y| ≤ rr x j → Nr (Real.exp (-D j 12 * (rr x j * rr x j)) * y) 0 1e-6
  have I (j) (hj:j<25):Nr (1/rr x j) 0 0.000001 := by
    have :=h j hj
    --> this : 1e12 ≤ rr x j
    have p:0<rr x j := by linarith
    rw [Nr,sub_zero,abs_of_pos (by positivity),div_le_iff₀ p]; /-> ⊢ 1 ≤ 1e-6 * rr x j -/ linarith
  have a:=((Nr.csub (1:ℝ) (Nr.sum 2 (by norm_num) fun j hj=>(Nr.cmul (D j 11) (((J j hj).1))))))
  have b:=(Nr.add ((Nr.add (Nr.sum 2 (by norm_num) fun j hj=>(Nr.cmul (D j 11) (Nr.sub (Nr.cmul (((0.5:ℝ)*(D j 12))*(D j 12)) ((J j hj).2.2.1)) (Nr.cmul (((1.5:ℝ)*(D j 12))+(((0.125:ℝ)*(D j 13))*(D j 13))) (((J j hj).1)))))) (Nr.cmul (0.5:ℝ) (Nr.add (Nr.mul ((Nr.csub (1:ℝ) (Nr.sum 2 (by norm_num) fun j hj=>(Nr.cmul (D j 11) (((J j hj).1)))))) (Nr.sub ((Nr.sum 25 (by norm_num) fun j hj=>(Nr.fac (Nr.sub (Nr.cmul (((3:ℝ)*(D j 5))-((D j 6)*(D j 4))) (((H j hj).1))) (Nr.cmul ((D j 6)*(D j 5)) ((H j hj).2.1)))))) (Nr.add (Nr.add (Nr.mul ((Nr.add (Nr.sum 6 (by norm_num) fun j hj=>(Nr.mul (Nr.cmul (D j 4) (((H j hj).1))) (dir0 x j 0))) (Nr.sum 25 (by norm_num) fun j hj=>(Nr.cmul (D j 5) ((H j hj).2.2.2 _ (yle x j 0)))))) ((Nr.add (Nr.sum 6 (by norm_num) fun j hj=>(Nr.mul (Nr.cmul (D j 4) (((H j hj).1))) (dir0 x j 0))) (Nr.sum 25 (by norm_num) fun j hj=>(Nr.cmul (D j 5) ((H j hj).2.2.2 _ (yle x j 0))))))) (Nr.mul ((Nr.add (Nr.sum 6 (by norm_num) fun j hj=>(Nr.mul (Nr.cmul (D j 4) (((H j hj).1))) (dir0 x j 1))) (Nr.sum 25 (by norm_num) fun j hj=>(Nr.cmul (D j 5) ((H j hj).2.2.2 _ (yle x j 1)))))) ((Nr.add (Nr.sum 6 (by norm_num) fun j hj=>(Nr.mul (Nr.cmul (D j 4) (((H j hj).1))) (dir0 x j 1))) (Nr.sum 25 (by norm_num) fun j hj=>(Nr.cmul (D j 5) ((H j hj).2.2.2 _ (yle x j 1)))))))) (Nr.mul ((Nr.add (Nr.sum 6 (by norm_num) fun j hj=>(Nr.mul (Nr.cmul (D j 4) (((H j hj).1))) (dir0 x j 2))) (Nr.sum 25 (by norm_num) fun j hj=>(Nr.cmul (D j 5) ((H j hj).2.2.2 _ (yle x j 2)))))) ((Nr.add (Nr.sum 6 (by norm_num) fun j hj=>(Nr.mul (Nr.cmul (D j 4) (((H j hj).1))) (dir0 x j 2))) (Nr.sum 25 (by norm_num) fun j hj=>(Nr.cmul (D j 5) ((H j hj).2.2.2 _ (yle x j 2)))))))))) (Nr.add (Nr.add (Nr.mul ((Nr.sum 2 (by norm_num) fun j hj=>(Nr.cmul (((2:ℝ)*(D j 12))*(D j 11)) ((J j hj).2.2.2 _ (yle x j 0))))) ((Nr.add (Nr.sum 6 (by norm_num) fun j hj=>(Nr.mul (Nr.cmul (D j 4) (((H j hj).1))) (dir0 x j 0))) (Nr.sum 25 (by norm_num) fun j hj=>(Nr.cmul (D j 5) ((H j hj).2.2.2 _ (yle x j 0))))))) (Nr.mul ((Nr.sum 2 (by norm_num) fun j hj=>(Nr.cmul (((2:ℝ)*(D j 12))*(D j 11)) ((J j hj).2.2.2 _ (yle x j 1))))) ((Nr.add (Nr.sum 6 (by norm_num) fun j hj=>(Nr.mul (Nr.cmul (D j 4) (((H j hj).1))) (dir0 x j 1))) (Nr.sum 25 (by norm_num) fun j hj=>(Nr.cmul (D j 5) ((H j hj).2.2.2 _ (yle x j 1)))))))) (Nr.mul ((Nr.sum 2 (by norm_num) fun j hj=>(Nr.cmul (((2:ℝ)*(D j 12))*(D j 11)) ((J j hj).2.2.2 _ (yle x j 2))))) ((Nr.add (Nr.sum 6 (by norm_num) fun j hj=>(Nr.mul (Nr.cmul (D j 4) (((H j hj).1))) (dir0 x j 2))) (Nr.sum 25 (by norm_num) fun j hj=>(Nr.cmul (D j 5) ((H j hj).2.2.2 _ (yle x j 2)))))))))))) (Nr.sum 6 (by norm_num) fun j hj=>(Nr.mul (Nr.cadd (-Z j) (Nr.add (Nr.mul ((Nr.csub (1:ℝ) (Nr.sum 2 (by norm_num) fun j hj=>(Nr.cmul (D j 11) (((J j hj).1)))))) (Nr.cmul (D j 4) (((H j hj).1)))) (Nr.ite (j<2) (Nr.cmul ((D j 11)*(D j 13)) (((J j hj).1)))))) (I j hj))))
  --> a : Nr (1 - ∑ j ∈ range 2, D j 11 * Real.exp (-D j 12 * (rr x j * rr x j))) (1 - ∑ j ∈ range 2, D j 11 * 0) (∑ j ∈ range 2, |D j 11| * 1e-6)
  obtain ⟨c,d⟩:=le_min_iff.1 F.2.2.1
  --> c : 0 ≤ 1 - ∑ j ∈ range 2, D j 11 * (fun j => 0) j - ∑ j ∈ range 2, |D j 11| * (fun j => 1e-6) j
  have e:0 ≤ LL x-0.001-mu := le_trans d (sub_le_sub_right (sub_le_sub_right b.lo _) _)
  refine ⟨le_trans c a.lo,1000000,by norm_num,?_⟩
  --> ⊢ mu ≤ LL x + ons x 1000000
  clear a b c d
  have :0-0.001 ≤ ons x 1000000 := by
    refine sub_le_sub (sum_nonneg fun j hj=>mul_nonneg (F.1 j (mem_range.1 hj)).2.2.1 (by apply softCoulomb_nonneg; positivity)) ?_
    --> ⊢ 1 / √(2 * Real.pi * 1000000) ≤ 1e-3
    have :1000 ≤ √(2*Real.pi*1000000) := Real.le_sqrt_of_sq_le (by linarith [Real.pi_gt_three])
    rw [div_le_iff₀ (by positivity)]; /-> ⊢ 1 ≤ 1e-3 * √(2 * Real.pi * 1000000) -/ linarith
  linarith
lemma tree_ok (F:Cell.Facts) (x:Space) (nz:∀j<25,0<rr x j) (n:ℕ) {c0 c1 c2 h0 h1 h2:ℝ} (H0:Nr (x 0) c0 h0) (H1:Nr (x 1) c1 h1) (H2:Nr (x 2) c2 h2) (C:tree n c0 c1 c2 h0 h1 h2=1):Good x := by
  induction n generalizing c0 c1 c2 h0 h1 h2 with
  --> C : tree 0 c0 c1 c2 h0 h1 h2 = 1
  | zero => rw [tree] at C; simp at C
  | succ n ih =>
    --> ih : ∀ {c0 c1 c2 h0 h1 h2 : ℝ}, Nr (x.ofLp 0) c0 h0 → Nr (x.ofLp 1) c1 h1 → Nr (x.ofLp 2) c2 h2 → tree n c0 c1 c2 h0 h1 h2 = 1 → Good x
    --> C : tree (n + 1) c0 c1 c2 h0 h1 h2 = 1
    rw [tree,if_neg (by omega)] at C
    split at C
    --> h✝ : cell c0 c1 c2 h0 h1 h2 = 1;  C : 1 = 1
    · exact cell_ok F x nz H0 H1 H2 ‹_›
    --> h✝ : ¬cell c0 c1 c2 h0 h1 h2 = 1
    split at C
    --> h✝ : h1 ≤ h0 ∧ h2 ≤ h0
    --> C : (if tree (n + 1 - 1) (c0 - h0 / 2) c1 c2 (h0 / 2) h1 h2 = 1 ∧ tree (n + 1 - 1) (c0 + h0 / 2) c1 c2 (h0 / 2) h1 h2 = 1 then 1 else 0) = 1
    · exact H0.half.elim (fun h=>ih h H1 H2 (if1 C).1) (fun h=>ih h H1 H2 (if1 C).2)
    --> h✝ : ¬(h1 ≤ h0 ∧ h2 ≤ h0)
    --> C : (if h2 ≤ h1 then if tree (n + 1 - 1) c0 (c1 - h1 / 2) c2 h0 (h1 / 2) h2 = 1 ∧ tree (n + 1 - 1) c0 (c1 + h1 / 2) c2 h0 (h1 / 2) h2 = 1 then 1 else 0 else if tree (n + 1 - 1) c0 c1 (c2 - h2 / 2) h0 h1 (h2 / 2) = 1 ∧ tree (n + 1 - 1) c0 c1 (c2 + h2 / 2) h0 h1 (h2 / 2) = 1 then 1 else 0) = 1
    split at C
    --> h✝ : h2 ≤ h1;  C : (if … then 1 else 0) = 1
    · exact H1.half.elim (fun h=>ih H0 h H2 (if1 C).1) (fun h=>ih H0 h H2 (if1 C).2)
    --> h✝ : ¬h2 ≤ h1;  C : (if … then 1 else 0) = 1
    · exact H2.half.elim (fun h=>ih H0 H1 h (if1 C).1) (fun h=>ih H0 H1 h (if1 C).2)
lemma good0 (F:Cell.Facts) (x:Space) (p0:0 ≤ x 0) (p1:0 ≤ x 1) (nz:∀j<25,0<rr x j):Good x := by
  by_cases h:∀k,|x k|<2000000000000
  --> h : ∀ (k : Fin 3), |x.ofLp k| < 2000000000000
  · have a (y:ℝ) (l:ed 0 ≤ y) (n:ℕ):y<ed (n+1)→∃i<n+1,ed i ≤ y ∧ y<ed (i+1) := by
      induction n with
      --> ⊢ y < ed (0 + 1) → ∃ i < 0 + 1, ed i ≤ y ∧ y < ed (i + 1)
      | zero => exact fun h=>⟨0,by omega,l,h⟩
      | succ n ih =>
        --> ih : y < ed (n + 1) → ∃ i < n + 1, ed i ≤ y ∧ y < ed (i + 1)
        --> ⊢ y < ed (n + 1 + 1) → ∃ i < n + 1 + 1, ed i ≤ y ∧ y < ed (i + 1)
        intro h
        --> h : y < ed (n + 1 + 1)
        rcases lt_or_ge y (ed (n+1)) with g|g
        --> g : y < ed (n + 1)
        · obtain ⟨i,p,q⟩:=ih g; /-> i : ℕ;  p : i < n + 1;  q : ed i ≤ y ∧ y < ed (i + 1) -/ exact ⟨i,by omega,q⟩
        --> g : ed (n + 1) ≤ y
        · exact ⟨n+1,by omega,g,h⟩
    have b (k):∃i<30,x k<ed (i+1) ∧ Nr (x k) (ec i) (eh i) := by
      obtain ⟨p,q⟩:=abs_lt.1 (h k)
      --> p : -2000000000000 < x.ofLp k;  q : x.ofLp k < 2000000000000
      obtain ⟨i,u,v,w⟩:=a (x k) (by linarith [F.2.2.2.1.1]) 29 (q.trans_le F.2.2.2.1.2)
      --> i : ℕ;  u : i < 29 + 1;  v : ed i ≤ x.ofLp k;  w : x.ofLp k < ed (i + 1)
      refine ⟨i,u,w,abs_le.2 ⟨?_,?_⟩⟩ <;> unfold ec eh <;> linarith
    obtain ⟨i,hi,_,A⟩:=b 0
    --> i : ℕ;  hi : i < 30;  left✝ : x.ofLp 0 < ed (i + 1);  A : Nr (x.ofLp 0) (ec i) (eh i)
    obtain ⟨j,hj,_,B⟩:=b 1
    --> j : ℕ;  hj : j < 30;  left✝ : x.ofLp 1 < ed (j + 1);  B : Nr (x.ofLp 1) (ec j) (eh j)
    obtain ⟨k,hk,_,C⟩:=b 2
    --> k : ℕ;  hk : k < 30;  left✝ : x.ofLp 2 < ed (k + 1);  C : Nr (x.ofLp 2) (ec k) (eh k)
    have t:=F.2.2.2.2.1 (900*k+30*i+j) (by omega)
    --> t : ed ((900 * k + 30 * i + j) / 30 % 30 + 1) ≤ 0 ∨ ed ((900 * k + 30 * i + j) % 30 + 1) ≤ 0 ∨ tree 200 (ec ((900 * k + 30 * i + j) / 30 % 30)) (ec ((900 * k + 30 * i + j) % 30)) (ec ((900 * k + 30 * i + j) / 900)) (eh ((900 * k + 30 * i + j) / 30 % 30)) (eh ((900 * k + 30 * i + j) % 30)) (eh ((900 * k + 30 * i + j) / 900)) = 1
    rw [show (900*k+30*i+j)/900=k by omega,show (900*k+30*i+j)/30%30=i by omega,show (900*k+30*i+j)%30=j by omega] at t
    --> t : ed (i + 1) ≤ 0 ∨ ed (j + 1) ≤ 0 ∨ tree 200 (ec i) (ec j) (ec k) (eh i) (eh j) (eh k) = 1
    have a:=A.hi; have b:=B.hi
    --> a : x.ofLp 0 ≤ ec i + eh i;  b : x.ofLp 1 ≤ ec j + eh j
    unfold ec eh at a b
    --> a : x.ofLp 0 ≤ (ed (i + 1) + ed i) / 2 + (ed (i + 1) - ed i) / 2
    --> b : x.ofLp 1 ≤ (ed (j + 1) + ed j) / 2 + (ed (j + 1) - ed j) / 2
    exact tree_ok F x nz _ A B C ((t.resolve_left (by linarith)).resolve_left (by linarith))
  --> h : ¬∀ (k : Fin 3), |x.ofLp k| < 2000000000000
  · obtain ⟨k,h⟩:=not_forall.1 h
    --> k : Fin 3;  h : ¬|x.ofLp k| < 2000000000000
    exact far_ok F x fun j hj=>by linarith [yle x j k,F.2.1 j hj k k.2,abs_sub_abs_le_abs_sub (x k) (X j k)]
lemma refl_ok (F:Cell.Facts) (s:ℕ) (hs:s<2) (x y:Space) (h:∀k:Fin 3,y k=if k.val=s then -x k else x k) (nz:∀j<25,0<rr x j) (g:(∀j<25,0<rr y j)→Good y):Good x := by
  have f:=F.2.2.2.2.2.1 s hs
  --> f : ∀ j < 25, pm s j < 25 ∧ pm s (pm s j) = j ∧ Z (pm s j) = Z j ∧ (∀ k < 14, k < 4 ∨ D (pm s j) k = D j k) ∧ (6 ≤ j ∨ pm s j = if s = 1 ∧ (j = 3 ∨ j = 5) then 8 - j else j) ∧ (j < 6 ∨ ∀ k < 3, X (pm s j) k = if k = s then -X j k else X j k)
  have xx (j) (hj:j<25) (k:ℕ) (hk:k<3):X (pm s j) k=if k=s then -X j k else X j k := by
    obtain ⟨-,-,-,-,a,b|b⟩:=f j hj
    --> a : 6 ≤ j ∨ pm s j = if s = 1 ∧ (j = 3 ∨ j = 5) then 8 - j else j;  b : j < 6
    · rw [a.resolve_left (by omega)]
      --> ⊢ X (if s = 1 ∧ (j = 3 ∨ j = 5) then 8 - j else j) k = if k = s then -X j k else X j k
      clear a f h
      interval_cases s <;> interval_cases j <;> interval_cases k <;> norm_num [X]
    --> a : 6 ≤ j ∨ pm s j = if s = 1 ∧ (j = 3 ∨ j = 5) then 8 - j else j
    --> b : ∀ k < 3, X (pm s j) k = if k = s then -X j k else X j k
    · exact b k hk
  have yy (j) (hj:j<25) (k:Fin 3):y k-X (pm s j) k=(if k.val=s then -1 else 1)*(x k-X j k) := by
    rw [h,xx j hj k k.2]; /-> ⊢ ((if ↑k = s then -x.ofLp k else x.ofLp k) - if ↑k = s then -X j ↑k else X j ↑k) = … -/ split_ifs <;> ring
  have r (j) (hj:j<25):rr y (pm s j)=rr x j := by
    simp only [rr,nrt]; congr 1; refine sum_congr rfl fun k _=>?_
    --> k : Fin 3;  x✝ : k ∈ univ  ⊢ (y - RR (pm s j)).ofLp k ^ 2 = (x - RR j).ofLp k ^ 2
    change (y k-X _ k)^2=(x k-X j k)^2
    --> ⊢ (y.ofLp k - X (pm s j) ↑k) ^ 2 = (x.ofLp k - X j ↑k) ^ 2
    rw [yy j hj]; /-> ⊢ ((if ↑k = s then -1 else 1) * (x.ofLp k - X j ↑k)) ^ 2 = (x.ofLp k - X j ↑k) ^ 2 -/ split_ifs <;> ring
  have d (j) (hj:j<25) (k) (a:k<14) (b:4 ≤ k):D (pm s j) k=D j k := ((f j hj).2.2.2.1 k a).resolve_left (by omega)
  have m (n) (hn:n=2 ∨ n=6 ∨ n=25) (j) (hj:j<n):pm s j<n := by
    obtain ⟨a,-,-,-,b,-⟩:=f j (by omega)
    --> a : pm s j < 25;  b : 6 ≤ j ∨ pm s j = if s = 1 ∧ (j = 3 ∨ j = 5) then 8 - j else j
    split_ifs at b <;> omega
  have S (n) (hn:n=2 ∨ n=6 ∨ n=25) (a b:ℕ→ℝ) (e:∀j<25,a (pm s j)=b j):∑ j∈range n,a j=∑ j∈range n,b j := by
    have l (j) (hj:j∈range n):j<25 := by have :=mem_range.1 hj; /-> this : j < n -/ omega
    have u (j) (hj:j∈range n):=mem_range.2 (m n hn j (mem_range.1 hj))
    --> u : ∀ j ∈ range n, pm s j ∈ range n
    exact (sum_nbij' (pm s) (pm s) u u (fun j h=>(f j (l j h)).2.1) (fun j h=>(f j (l j h)).2.1) fun j h=>(e j (l j h)).symm).symm
  have w:ww y=ww x := by
    refine congrArg (fun t:ℝ=>1-t) ?_; refine S _ (by omega) _ _ (fun j hj=>?_); /-> j : ℕ;  hj : j < 25  ⊢ D (pm s j) 11 * Real.exp (-D (pm s j) 12 * (rr y (pm s j) * rr y (pm s j))) = D j 11 * Real.exp (-D j 12 * (rr x j * rr x j)) -/ simp (disch:=omega) only [r j hj,d j hj,yy j hj]
  have v:dvv y=dvv x := by unfold dvv; refine S _ (by omega) _ _ (fun j hj=>?_); /-> j : ℕ;  hj : j < 25  ⊢ Real.exp (-D (pm s j) 6 * rr y (pm s j)) * (3 * D (pm s j) 5 - D (pm s j) 6 * D (pm s j) 4 - D (pm s j) 6 * D (pm s j) 5 * rr y (pm s j)) = Real.exp (-D j 6 * rr x j) * (3 * D j 5 - D j 6 * D j 4 - D j 6 * D j 5 * rr x j) -/ simp (disch:=omega) only [r j hj,d j hj,yy j hj]
  have o (v):ons y v=ons x v := by
    unfold ons; rw [sub_left_inj]; refine S _ (by omega) _ _ (fun j hj=>?_); /-> j : ℕ;  hj : j < 25  ⊢ D (pm s j) 7 * softCoulomb (1 / √(v + D (pm s j) 8)) (rr y (pm s j)) = D j 7 * softCoulomb (1 / √(v + D j 8)) (rr x j) -/ simp (disch:=omega) only [r j hj,d j hj,yy j hj]
  let G (x:Space) (k:Fin 3):=∑ j∈range 6,D j 4*Real.exp (-D j 6*rr x j)*((x k-X j k)/rr x j)+∑ j∈range 25,D j 5*(Real.exp (-D j 6*rr x j)*(x k-X j k))
  let P (x:Space) (k:Fin 3):=∑ j∈range 2,2*D j 12*D j 11*(Real.exp (-D j 12*(rr x j*rr x j))*(x k-X j k))
  have eg (k):G y k=(if k.val=s then -1 else 1)*G x k := by
    simp only [G,mul_add,mul_sum]
    --> ⊢ ∑ x ∈ range 6, D x 4 * Real.exp (-D x 6 * rr y x) * ((y.ofLp k - X x ↑k) / rr y x) + ∑ x ∈ range 25, D x 5 * (Real.exp (-D x 6 * rr y x) * (y.ofLp k - X x ↑k)) = ∑ i ∈ range 6, (if ↑k = s then -1 else 1) * (D i 4 * Real.exp (-D i 6 * rr x i) * ((x.ofLp k - X i ↑k) / rr x i)) + ∑ i ∈ range 25, (if ↑k = s then -1 else 1) * (D i 5 * (Real.exp (-D i 6 * rr x i) * (x.ofLp k - X i ↑k)))
    refine congrArg₂ (fun a b:ℝ=>a+b) ?_ ?_ <;> (refine S _ (by omega) _ _ (fun j hj=>?_); simp (disch:=omega) only [r j hj,d j hj,yy j hj]; ring)
  have ep (k):P y k=(if k.val=s then -1 else 1)*P x k := by
    simp only [P,mul_sum]; refine S _ (by omega) _ _ (fun j hj=>?_); simp (disch:=omega) only [r j hj,d j hj,yy j hj]; /-> j : ℕ;  hj : j < 25  ⊢ 2 * D j 12 * D j 11 * (Real.exp (-D j 12 * (rr x j * rr x j)) * ((if ↑k = s then -1 else 1) * (x.ofLp k - X j ↑k))) = (if ↑k = s then -1 else 1) * (2 * D j 12 * D j 11 * (Real.exp (-D j 12 * (rr x j * rr x j)) * (x.ofLp k - X j ↑k))) -/ ring
  have l:LL y=LL x := by
    unfold LL rg
    refine congrArg₂ (fun a b:ℝ=>a+b) (congrArg₂ (fun a b:ℝ=>a+0.5*b) ?_ ?_) ?_
    --> ⊢ ∑ j ∈ range 2, D j 11 * (0.5 * D j 12 * D j 12 * (Real.exp (-D j 12 * (rr y j * rr y j)) * (rr y j * rr y j)) - (1.5 * D j 12 + 0.125 * D j 13 * D j 13) * Real.exp (-D j 12 * (rr y j * rr y j))) = ∑ j ∈ range 2, D j 11 * (0.5 * D j 12 * D j 12 * (Real.exp (-D j 12 * (rr x j * rr x j)) * (rr x j * rr x j)) - (1.5 * D j 12 + 0.125 * D j 13 * D j 13) * Real.exp (-D j 12 * (rr x j * rr x j)))
    · refine S _ (by omega) _ _ (fun j hj=>?_); /-> j : ℕ;  hj : j < 25  ⊢ D (pm s j) 11 * (0.5 * D (pm s j) 12 * D (pm s j) 12 * (Real.exp (-D (pm s j) 12 * (rr y (pm s j) * rr y (pm s j))) * (rr y (pm s j) * rr y (pm s j))) - (1.5 * D (pm s j) 12 + 0.125 * D (pm s j) 13 * D (pm s j) 13) * Real.exp (-D (pm s j) 12 * (rr y (pm s j) * rr y (pm s j)))) = … -/ simp (disch:=omega) only [r j hj,d j hj,yy j hj]
    · change ww y*(dvv y-(G y 0*G y 0+G y 1*G y 1+G y 2*G y 2))+(P y 0*G y 0+P y 1*G y 1+P y 2*G y 2)=ww x*(dvv x-(G x 0*G x 0+G x 1*G x 1+G x 2*G x 2))+(P x 0*G x 0+P x 1*G x 1+P x 2*G x 2)
      simp only [w,v,eg,ep]; split_ifs <;> ring
    --> ⊢ ∑ j ∈ range 6, sg y j * (1 / rr y j) = ∑ j ∈ range 6, sg x j * (1 / rr x j)
    · refine S _ (by omega) _ _ fun j hj=>?_
      --> j : ℕ;  hj : j < 25  ⊢ sg y (pm s j) * (1 / rr y (pm s j)) = sg x j * (1 / rr x j)
      have e (x j):sg x j= -Z j+(ww x*(D j 4*Real.exp (-D j 6*rr x j))+if j<2 then D j 11*D j 13*Real.exp (-D j 12*(rr x j*rr x j)) else 0) := rfl
      have i:pm s j<2 ↔ j<2 := ⟨fun h=>by have :=m 2 (by omega) _ h; rwa [(f j hj).2.1] at this,m 2 (by omega) j⟩
      simp (disch:=omega) only [e,w,i,r j hj,d j hj,(f j hj).2.2.1]
  simpa only [Good,w,l,o] using g (fun j hj=>by rw [←(f j hj).2.1,r _ (f j hj).1]; /-> j : ℕ;  hj : j < 25  ⊢ 0 < rr x (pm s j) -/ exact nz _ (f j hj).1)
lemma good (F:Cell.Facts) (x:Space) (n:∀j,0<rr x j):Good x := by
  have a (x:Space) (p:0 ≤ x 0) (n:∀j<25,0<rr x j):Good x := by
    rcases le_total 0 (x 1) with h|h
    --> h : 0 ≤ x.ofLp 1
    · exact good0 F x p h n
    --> h : x.ofLp 1 ≤ 0
    · exact refl_ok F 1 (by omega) x !₂[x 0,-x 1,x 2] (fun k=>by fin_cases k <;> simp) n (good0 F _ p (by simpa using h))
  rcases le_total 0 (x 0) with h|h
  --> h : 0 ≤ x.ofLp 0
  · exact a x h fun j _=>n j
  --> h : x.ofLp 0 ≤ 0
  · exact refl_ok F 0 (by omega) x !₂[-x 0,x 1,x 2] (fun k=>by fin_cases k <;> simp) (fun j _=>n j) (a _ (by simpa using h))
end

-- Module Low
def Low.Facts : Prop :=
  (∀ «j» : ℕ, «j» < (2 : ℕ) → (((0 : ℝ) < (Numerics.«D» «j» (11 : ℕ))) ∧ (((0 : ℝ) < (Numerics.«D» «j» (12 : ℕ))) ∧ ((0 : ℝ) < (Numerics.«D» «j» (13 : ℕ)))))) ∧
  (∀ «j» : ℕ, «j» < (25 : ℕ) → ((«j» < (6 : ℕ)) ∨ ((Numerics.«D» «j» (4 : ℕ)) = (0 : ℝ)))) ∧
  True
section
open QM Finset Numerics

set_option maxHeartbeats 2000000
noncomputable def vn (x:Space) := ∑ j∈range 6,Z j/‖x-RR j‖
lemma nzz:∀ᵐ x:Space,∀j,0<rr x j := ae_all_iff.2 fun j=>(volume.ae_ne (RR j)).mono fun x h=>norm_pos_iff.2 (sub_ne_zero.2 h)
lemma oneb (F:Cell.Facts) (L:Low.Facts):∃v:Space→ℝ,Weight v ∧ (∀x,(∀j,0<rr x j)→v x= -vn x-LL x) ∧ ∀u,Test u→0*∫ x,u x^2 ≤ form₁ v u u+∑ j∈range 2,(D j 11*(3*D j 13^5/(8*Real.pi)))*(∫ x,cf (D j 12) (D j 13) (RR j) x*u x)^2 := by
  have f (j) (hj:j∈range 25):=fld (b:=D j 6) (by linarith [(F.1 j (mem_range.1 hj)).1]) (D j 4) (D j 5) (RR j)
  --> f : ∀ j ∈ range 25, ∃ g, (∀ (k : Fin 3), WeakDeriv (unit k) (fun x => (D j 4 + D j 5 * ‖x - RR j‖) * Real.exp (-D j 6 * ‖x - RR j‖) / ‖x - RR j‖ * (x - RR j).ofLp k) (g k)) ∧ ∀ (x : Space), 0 < ‖x - RR j‖ → ∑ k, g k x = Real.exp (-D j 6 * ‖x - RR j‖) * (3 * D j 5 - D j 6 * D j 4 - D j 6 * D j 5 * ‖x - RR j‖) + D j 4 * (2 * Real.exp (-D j 6 * ‖x - RR j‖) / ‖x - RR j‖)
  choose! g hg dg using f
  --> g : ℕ → Fin 3 → Space → ℝ
  --> hg : ∀ j ∈ range 25, ∀ (k : Fin 3), WeakDeriv (unit k) (fun x => (D j 4 + D j 5 * ‖x - RR j‖) * Real.exp (-D j 6 * ‖x - RR j‖) / ‖x - RR j‖ * (x - RR j).ofLp k) (g j k)
  --> dg : ∀ j ∈ range 25, ∀ (x : Space), 0 < ‖x - RR j‖ → ∑ k, g j k x = Real.exp (-D j 6 * ‖x - RR j‖) * (3 * D j 5 - D j 6 * D j 4 - D j 6 * D j 5 * ‖x - RR j‖) + D j 4 * (2 * Real.exp (-D j 6 * ‖x - RR j‖) / ‖x - RR j‖)
  obtain ⟨A0,a0,k0⟩:=L.1 0 (by omega)
  --> A0 : 0 < D 0 11;  a0 : 0 < D 0 12;  k0 : 0 < D 0 13
  obtain ⟨A1,a1,k1⟩:=L.1 1 (by omega)
  --> A1 : 0 < D 1 11;  a1 : 0 < D 1 12;  k1 : 0 < D 1 13
  have t0:=ga_t a0 (RR 0); have t1:=ga_t a1 (RR 1)
  --> t0 : Tempered (ga (D 0 12) (RR 0));  t1 : Tempered (ga (D 1 12) (RR 1))
  have we:ww=fun x=>1-(D 0 11*ga (D 0 12) (RR 0) x+D 1 11*ga (D 1 12) (RR 1) x) := by
    ext x; /-> x : Space  ⊢ ww x = 1 - (D 0 11 * ga (D 0 12) (RR 0) x + D 1 11 * ga (D 1 12) (RR 1) x) -/ simp [ww,sum_range_succ,ga,rr,sq]
  have wt:Tempered ww := by rw [we]; /-> ⊢ Tempered fun x => 1 - (D 0 11 * ga (D 0 12) (RR 0) x + D 1 11 * ga (D 1 12) (RR 1) x) -/ fp
  have ws:ContDiff ℝ (⊤:ℕ∞) ww := by rw [we]; /-> ⊢ ContDiff ℝ ↑⊤ fun x => 1 - (D 0 11 * ga (D 0 12) (RR 0) x + D 1 11 * ga (D 1 12) (RR 1) x) -/ fp
  have cut (f:ℕ→ℝ):∑ j∈range 25,D j 4*f j=∑ j∈range 6,D j 4*f j :=
    (sum_subset (range_mono (by omega)) fun j a b=>by rw [(L.2.1 j (mem_range.1 a)).resolve_left (by simpa using b),zero_mul]).symm
  obtain ⟨G,H,wd,eG,eH⟩:∃G H:Fin 3→Space→ℝ,(∀k,WeakDeriv (unit k) (G k) (H k)) ∧ (∀x,(∀j,0<rr x j)→∀k,G k x=∑ j∈range 6,D j 4*Real.exp (-D j 6*rr x j)*((x k-X j k)/rr x j)+∑ j∈range 25,D j 5*(Real.exp (-D j 6*rr x j)*(x k-X j k))) ∧ ∀x,(∀j,0<rr x j)→∑ k,H k x=dvv x+∑ j∈range 6,D j 4*(2*Real.exp (-D j 6*rr x j)/rr x j) := by
    refine ⟨_,_,fun k=>WeakDeriv.sum (range 25) fun j hj=>hg j hj k,fun x n k=>?_,fun x n=>?_⟩
    --> x : Space;  n : ∀ (j : ℕ), 0 < rr x j;  k : Fin 3
    --> ⊢ ∑ a ∈ range 25, (D a 4 + D a 5 * ‖x - RR a‖) * Real.exp (-D a 6 * ‖x - RR a‖) / ‖x - RR a‖ * (x - RR a).ofLp k = …
    · simp only [mul_assoc]
      --> ⊢ ∑ x_1 ∈ range 25, (D x_1 4 + D x_1 5 * ‖x - RR x_1‖) * Real.exp (-D x_1 6 * ‖x - RR x_1‖) / ‖x - RR x_1‖ * (x - RR x_1).ofLp k = ∑ x_1 ∈ range 6, D x_1 4 * (Real.exp (-D x_1 6 * rr x x_1) * ((x.ofLp k - X x_1 ↑k) / rr x x_1)) + ∑ x_1 ∈ range 25, D x_1 5 * (Real.exp (-D x_1 6 * rr x x_1) * (x.ofLp k - X x_1 ↑k))
      rw [←cut,←sum_add_distrib]
      --> ⊢ … = ∑ x_1 ∈ range 25, (… + …)
      refine sum_congr rfl fun j _=>?_
      --> j : ℕ;  x✝ : j ∈ range 25
      --> ⊢ (D j 4 + D j 5 * ‖x - RR j‖) * Real.exp (-D j 6 * ‖x - RR j‖) / ‖x - RR j‖ * (x - RR j).ofLp k = D j 4 * (Real.exp (-D j 6 * rr x j) * ((x.ofLp k - X j ↑k) / rr x j)) + D j 5 * (Real.exp (-D j 6 * rr x j) * (x.ofLp k - X j ↑k))
      have :=n j
      --> this : 0 < rr x j
      rw [show (x-RR j) k=x k-X j k from rfl]
      --> ⊢ … * (x.ofLp k - X j ↑k) = …
      unfold rr at *; /-> n : ∀ (j : ℕ), 0 < ‖x - RR j‖;  this : 0 < ‖x - RR j‖  ⊢ … = D j 4 * (Real.exp (-D j 6 * ‖x - RR j‖) * ((x.ofLp k - X j ↑k) / ‖x - RR j‖)) + D j 5 * (Real.exp (-D j 6 * ‖x - RR j‖) * (x.ofLp k - X j ↑k)) -/ field_simp
    --> x : Space;  n : ∀ (j : ℕ), 0 < rr x j
    --> ⊢ ∑ k, ∑ a ∈ range 25, g a k x = dvv x + ∑ j ∈ range 6, D j 4 * (2 * Real.exp (-D j 6 * rr x j) / rr x j)
    · rw [sum_comm,←cut,dvv,←sum_add_distrib]
      --> ⊢ ∑ y ∈ range 25, ∑ x_1, g y x_1 x = ∑ x_1 ∈ range 25, (Real.exp (-D x_1 6 * rr x x_1) * (3 * D x_1 5 - D x_1 6 * D x_1 4 - D x_1 6 * D x_1 5 * rr x x_1) + D x_1 4 * (2 * Real.exp (-D x_1 6 * rr x x_1) / rr x x_1))
      exact sum_congr rfl fun j hj=>dg j hj x (n j)
  have wd2 (k):=wmul (wd k) wt ws
  --> wd2 : ∀ (k : Fin 3), WeakDeriv (unit k) (fun x => ww x * G k x) fun x => ww x * H k x + pd (unit k) ww x * G k x
  have G2 (k):Weight fun x=>G k x^2 := by
    have e (j) (hj:j<25):Slow fun x=>Real.exp (-D j 6*rr x j) := by
      have :0<D j 6 := by linarith [(F.1 j hj).1]
      unfold rr; /-> ⊢ Slow fun x => Real.exp (-D j 6 * ‖x - RR j‖) -/ fp
    have s:=((Slow.sum (range 6) fun j hj=>((e j (by have :=mem_range.1 hj; omega)).const_mul (D j 4)).mul (Slow.of_bounded (f:=fun x:Space=>(x k-X j k)/rr x j) (by unfold rr; fun_prop) 1 fun x=>Nr.dv1 (yle x j k))).add (Slow.sum (range 25) fun j hj=>((e j (mem_range.1 hj)).mul (show Slow fun x:Space=>x k-X j k by fp)).const_mul (D j 5))).pow 2
    --> s : Slow fun x => (∑ i ∈ range 6, D i 4 * Real.exp (-D i 6 * rr x i) * ((x.ofLp k - X i ↑k) / rr x i) + ∑ i ∈ range 25, D i 5 * (Real.exp (-D i 6 * rr x i) * (x.ofLp k - X i ↑k))) ^ 2
    obtain ⟨n,i⟩:=(Weight.const 1).mul_slow s
    --> n : ℕ
    --> i : Integrable (fun x => (fun x => 1 * (∑ i ∈ range 6, D i 4 * Real.exp (-D i 6 * rr x i) * ((x.ofLp k - X i ↑k) / rr x i) + ∑ i ∈ range 25, D i 5 * (Real.exp (-D i 6 * rr x i) * (x.ofLp k - X i ↑k))) ^ 2) x / (1 + ‖x‖) ^ n) volume
    exact ⟨n,i.congr (nzz.mono fun x h=>by simp only [eG x h,one_mul])⟩
  obtain ⟨B,eB⟩:∃B:Space→ℝ,B=fun x=>∑ k,((ww x*H k x+pd (unit k) ww x*G k x)-ww x*G k x^2) := ⟨_,rfl⟩
  have wB:Weight B := eB ▸ Weight.sum _ fun k _=>(wd2 k).weight'.sub ((G2 k).slow_mul wt.slow)
  have c0:=cv_w a0 (D 0 13) (RR 0); have c1:=cv_w a1 (D 1 13) (RR 1)
  --> c0 : Weight (cv (D 0 12) (D 0 13) (RR 0));  c1 : Weight (cv (D 1 12) (D 1 13) (RR 1))
  refine ⟨fun x=> -(1/2*B x+D 0 11*cv (D 0 12) (D 0 13) (RR 0) x+D 1 11*cv (D 1 12) (D 1 13) (RR 1) x),by fp,fun x n=>?_,fun u hu=>?_⟩
  --> x : Space;  n : ∀ (j : ℕ), 0 < rr x j
  --> ⊢ (fun x => -(1 / 2 * B x + D 0 11 * cv (D 0 12) (D 0 13) (RR 0) x + D 1 11 * cv (D 1 12) (D 1 13) (RR 1) x)) x = -vn x - LL x
  · have p (k):pd (unit k) ww x=∑ j∈range 2,2*D j 12*D j 11*(Real.exp (-D j 12*(rr x j*rr x j))*(x k-X j k)) := by
      rw [we]
      --> ⊢ pd (unit k) (fun x => 1 - (D 0 11 * ga (D 0 12) (RR 0) x + D 1 11 * ga (D 1 12) (RR 1) x)) x = …
      simp (disch:=fun_prop) only [pd_sub,pd_add,pd_mul,pd_const,ga_p]
      --> ⊢ 0 - (0 * ga (D 0 12) (RR 0) x + D 0 11 * (-2 * D 0 12 * (x.ofLp k - (RR 0).ofLp k) * ga (D 0 12) (RR 0) x) + (0 * ga (D 1 12) (RR 1) x + D 1 11 * (-2 * D 1 12 * (x.ofLp k - (RR 1).ofLp k) * ga (D 1 12) (RR 1) x))) = ∑ x_1 ∈ range 2, 2 * D x_1 12 * D x_1 11 * (Real.exp (-D x_1 12 * (rr x x_1 * rr x x_1)) * (x.ofLp k - X x_1 ↑k))
      simp only [sum_range_succ,sum_range_zero,ga,rr,sq,show ∀j,RR j k=X j k from fun _=>rfl]; ring
    have r:rg x=(∑ j∈range 2,D j 11*(0.5*D j 12*D j 12*(Real.exp (-D j 12*(rr x j*rr x j))*(rr x j*rr x j))-(1.5*D j 12+0.125*D j 13*D j 13)*Real.exp (-D j 12*(rr x j*rr x j))))+0.5*(ww x*(dvv x-∑ k,G k x*G k x)+∑ k,pd (unit k) ww x*G k x) := by
      simp only [Fin.sum_univ_three,p,eG x n]; rfl
    have s (j):sg x j= -Z j+(ww x*(D j 4*Real.exp (-D j 6*rr x j))+if j<2 then D j 11*D j 13*Real.exp (-D j 12*(rr x j*rr x j)) else 0) := rfl
    have e:=eH x n
    --> e : ∑ k, H k x = dvv x + ∑ j ∈ range 6, D j 4 * (2 * Real.exp (-D j 6 * rr x j) / rr x j)
    simp only [LL,r,s,eB,vn,cv,ga,rr,sq,Fin.sum_univ_three,sum_range_succ,sum_range_zero,Nat.reduceLT,if_true,if_false] at e ⊢
    --> e : H 0 x + H 1 x + H 2 x = dvv x + (0 + D 0 4 * (2 * Real.exp (-D 0 6 * ‖x - RR 0‖) / ‖x - RR 0‖) + D 1 4 * (2 * Real.exp (-D 1 6 * ‖x - RR 1‖) / ‖x - RR 1‖) + D 2 4 * (2 * Real.exp (-D 2 6 * ‖x - RR 2‖) / ‖x - RR 2‖) + D 3 4 * (2 * Real.exp (-D 3 6 * ‖x - RR 3‖) / ‖x - RR 3‖) + D 4 4 * (2 * Real.exp (-D 4 6 * ‖x - RR 4‖) / ‖x - RR 4‖) + D 5 4 * (2 * Real.exp (-D 5 6 * ‖x - RR 5‖) / ‖x - RR 5‖))
    --> ⊢ (long)
    linear_combination (-ww x/2)*e
  --> u : Space → ℝ;  hu : Test u
  --> ⊢ 0 * ∫ (x : Space), u x ^ 2 ≤ form₁ (fun x => -(1 / 2 * B x + D 0 11 * cv (D 0 12) (D 0 13) (RR 0) x + D 1 11 * cv (D 1 12) (D 1 13) (RR 1) x)) u u + …
  · have tu:=hu.trial
    --> tu : Trial u
    have b:=barta (w:=fun _=>ww) hu wd2 (fun _=>by fp) wB (nzz.mono fun x n=>⟨fun k=>⟨(good F x n).1,fun h=>by simp [h]⟩,by
      --> x : Space;  n : ∀ (j : ℕ), 0 < rr x j
      --> ⊢ B x ≤ ∑ k, (ww x * H k x + pd (unit k) ww x * G k x - (ww x * G k x) ^ 2 / ww x)
      rw [eB]
      --> ⊢ (fun x => ∑ k, (… - ww x * G k x ^ 2)) x ≤ ∑ k, (ww x * H k x + pd (unit k) ww x * G k x - (ww x * G k x) ^ 2 / ww x)
      refine sum_le_sum fun k _=>le_of_eq ?_
      --> k : Fin 3;  x✝ : k ∈ univ  ⊢ … - ww x * G k x ^ 2 = … - (ww x * G k x) ^ 2 / ww x
      by_cases z:ww x=0
      --> z : ww x = 0
      · simp [z]
      --> z : ¬ww x = 0
      · field_simp⟩)
    --> b : ∫ (x : Space), B x * u x ^ 2 ≤ ∫ (x : Space), ∑ k, ww x * pd (unit k) u x ^ 2
    simp only [←mul_sum] at b
    --> b : ∫ (x : Space), B x * u x ^ 2 ≤ ∫ (x : Space), ww x * ∑ i, pd (unit i) u x ^ 2
    change _ ≤ ∫ x,ww x*gradSq u x at b
    --> b : ∫ (x : Space), B x * u x ^ 2 ≤ ∫ (x : Space), ww x * gradSq u x
    rw [form₁_self (by fp) tu]
    --> ⊢ 0 * ∫ (x : Space), u x ^ 2 ≤ ((∫ (x : Space), gradSq u x) / 2 + ∫ (x : Space), … * u x ^ 2) + …
    simp only [we,neg_mul,sub_mul,add_mul,mul_assoc,one_mul,sum_range_succ,sum_range_zero] at b ⊢
    --> b : ∫ (x : Space), B x * u x ^ 2 ≤ ∫ (x : Space), gradSq u x - (D 0 11 * (ga (D 0 12) (RR 0) x * gradSq u x) + D 1 11 * (ga (D 1 12) (RR 1) x * gradSq u x))
    --> ⊢ (long)
    simp (disch:=fun_prop) only [integral_neg,integral_add,integral_sub,integral_const_mul] at b ⊢
    --> b : ∫ (x : Space), B x * u x ^ 2 ≤ (∫ (a : Space), gradSq u a) - ((D 0 11 * ∫ (a : Space), ga (D 0 12) (RR 0) a * gradSq u a) + D 1 11 * ∫ (a : Space), ga (D 1 12) (RR 1) a * gradSq u a)
    --> ⊢ (long)
    linarith [mul_le_mul_of_nonneg_left (core a0 k0 (RR 0) hu) A0.le,mul_le_mul_of_nonneg_left (core a1 k1 (RR 1) hu) A1.le]
lemma lower (F:Cell.Facts) (L:Low.Facts):EL ≤ quantity := by
  obtain ⟨v,wv,ev,hv⟩:=oneb F L
  --> v : Space → ℝ;  wv : Weight v;  ev : ∀ (x : Space), (∀ (j : ℕ), 0 < rr x j) → v x = -vn x - LL x
  --> hv : ∀ (u : Space → ℝ), Test u → 0 * ∫ (x : Space), u x ^ 2 ≤ form₁ v u u + ∑ j ∈ range 2, D j 11 * (3 * D j 13 ^ 5 / (8 * Real.pi)) * (∫ (x : Space), cf (D j 12) (D j 13) (RR j) x * u x) ^ 2
  have R:=regular_molecule 12 6 nuclei
  --> R : Regular (molecule 12 6 nuclei)
  refine R.le_groundEnergy_iff.2 fun u hu P=>?_
  --> u : (Fin 12 → Space) → ℝ;  hu : Test u;  P : (molecule 12 6 nuclei).Allowed u
  --> ⊢ EL * ∫ (x : Fin 12 → Space), u x ^ 2 ≤ (molecule 12 6 nuclei).energy u
  have tu:=hu.trial
  --> tu : Trial u
  have wp:=R.weight
  --> wp : Weight (molecule 12 6 nuclei).potential
  have l (j) (h:j∈range 2):=L.1 j (mem_range.1 h)
  --> l : ∀ j ∈ range 2, 0 < D j 11 ∧ 0 < D j 12 ∧ 0 < D j 13
  have f (s):=filling_squares (up:=6) s (by omega) P hu wv (fun j h=>cf_r (l j h).2.1 (l j h).2.2 (RR j)) (fun j h=>by obtain ⟨a,b,c⟩:=l j h; positivity) hv
  --> f : ∀ (s : ℕ), (↑(spinCount 12 6 s) * 0 - ∑ a ∈ range 2, D a 11 * (3 * D a 13 ^ 5 / (8 * Real.pi)) * ∫ (y : Space), cf (D a 12) (D a 13) (RR a) y ^ 2) * ∫ (x : Config 12), u x ^ 2 ≤ ∑ i with spin 6 i = s, ((∫ (x : Config 12), gradSqOf i u x) / 2 + ∫ (x : Config 12), v (x i) * u x ^ 2)
  have a:=add_spins (f 0) (f 1)
  have t:∑ j∈range 2,(D j 11*(3*D j 13^5/(8*Real.pi)))*∫ x,cf (D j 12) (D j 13) (RR j) x^2 ≤ TR := sum_le_sum fun j h=>by
    --> j : ℕ;  h : j ∈ range 2
    --> ⊢ D j 11 * (3 * D j 13 ^ 5 / (8 * Real.pi)) * ∫ (x : Space), cf (D j 12) (D j 13) (RR j) x ^ 2 ≤ D j 11 * (3 / 8 * (D j 13 ^ 2 - 3 * D j 12 + 45 / 4 * D j 12 ^ 2 / D j 13 ^ 2))
    rw [mul_assoc]; /-> ⊢ D j 11 * (3 * D j 13 ^ 5 / (8 * Real.pi) * …) ≤ … -/ exact mul_le_mul_of_nonneg_left (trc (l j h).2.1 (l j h).2.2 _) (l j h).1.le
  have d:DD=∑ a∈range 25,∑ b∈range 25,D a 7*softCoulomb (1/√(D a 8+D b 8)) ‖RR a-RR b‖*D b 7 := by
    refine sum_congr rfl fun a _=>sum_congr rfl fun b _=>?_
    --> a : ℕ;  x✝¹ : a ∈ range 25;  b : ℕ;  x✝ : b ∈ range 25
    --> ⊢ D a 7 * sc (1 / √(D a 8 + D b 8)) (if a = b then 0 else √(∑ k ∈ range 3, (X a k - X b k) ^ 2)) * D b 7 = …
    rw [softCoulomb_eq_boys]
    --> ⊢ … = D a 7 * (2 * (1 / √(D a 8 + D b 8)) / √Real.pi * boys 0 ((1 / √(D a 8 + D b 8)) ^ 2 * ‖RR a - RR b‖ ^ 2)) * D b 7
    split_ifs with h
    --> h : a = b  ⊢ D a 7 * sc (1 / √(D a 8 + D b 8)) 0 * D b 7 = …
    · simp [h,sc]
    --> h : ¬a = b  ⊢ D a 7 * sc (1 / √(D a 8 + D b 8)) … * D b 7 = …
    · rw [nrt,sum_range]; /-> ⊢ D a 7 * sc (1 / √(D a 8 + D b 8)) √(∑ i, (X a ↑i - X b ↑i) ^ 2) * D b 7 = D a 7 * (… * boys 0 ((1 / √(D a 8 + D b 8)) ^ 2 * √(∑ k, (RR a - RR b).ofLp k ^ 2) ^ 2)) * D b 7 -/ rfl
  have b:∫ x,((12*mu-DD/2+NR)*u x^2+∑ i,v (x i)*u x^2) ≤ ∫ x,(molecule 12 6 nuclei).potential x*u x^2 := by
    refine integral_mono_ae (by fp) (by fp) ?_
    --> ⊢ (fun x => …) ≤ᵐ[volume] fun x => …
    filter_upwards [ae_distinct,ae_all_iff.2 fun i:Fin 12=>ae_particle nzz i] with x ds n
    --> x : Fin 12 → Space;  ds : ∀ (i j : Fin 12), i ≠ j → x i ≠ x j
    --> n : ∀ (i : Fin 12) (j : ℕ), 0 < rr (x i) j
    --> ⊢ (12 * mu - DD / 2 + NR) * u x ^ 2 + ∑ i, v (x i) * u x ^ 2 ≤ (molecule 12 6 nuclei).potential x * u x ^ 2
    rw [←sum_mul,←add_mul]
    --> ⊢ (12 * mu - DD / 2 + NR + ∑ i, v (x i)) * u x ^ 2 ≤ (molecule 12 6 nuclei).potential x * u x ^ 2
    refine mul_le_mul_of_nonneg_right ?_ (sq_nonneg _)
    --> ⊢ 12 * mu - DD / 2 + NR + ∑ i, v (x i) ≤ (molecule 12 6 nuclei).potential x
    choose w p q using fun i=>(good F (x i) (n i)).2
    --> w : Fin 12 → ℝ;  p : ∀ (i : Fin 12), w i > 0;  q : ∀ (i : Fin 12), mu ≤ LL (x i) + ons (x i) (w i)
    have o:=(onsager_clouds x p (range 25) (D · 7) RR (v:=(D · 8)) fun j h=>(F.1 j (mem_range.1 h)).2.2.2).trans (sum_le_sum fun i _=>sum_le_sum fun j h=>softCoulomb_le _ (norm_pos_iff.2 (sub_ne_zero.2 (ds i j (mem_Iio.1 h).ne'))))
    --> o : ∑ i, (∑ a ∈ range 25, D a 7 * softCoulomb (1 / √(w i + D a 8)) ‖x i - RR a‖ - 1 / √(2 * Real.pi * w i)) - (∑ a ∈ range 25, ∑ b ∈ range 25, D a 7 * softCoulomb (1 / √(D a 8 + D b 8)) ‖RR a - RR b‖ * D b 7) / 2 ≤ ∑ i, ∑ i_1 < i, 1 / ‖x i - x i_1‖
    rw [←d] at o
    --> o : … - DD / 2 ≤ ∑ i, ∑ i_1 < i, 1 / ‖x i - x i_1‖
    change ∑ i,ons (x i) (w i)-_ ≤ _ at o
    --> o : ∑ i, ons (x i) (w i) - DD / 2 ≤ ∑ i, ∑ i_1 < i, 1 / ‖x i - x i_1‖
    have s:=sum_le_sum (s:=univ) fun i _=>q i
    --> s : ∑ i, mu ≤ ∑ i, (LL (x i) + ons (x i) (w i))
    simp only [molecule,nr]
    --> ⊢ 12 * mu - DD / 2 + NR + ∑ i, v (x i) ≤ coulomb nuclei x + NR
    simp only [coulomb,nuc,sum_nucleiOf,RR_eq,ev _ (n _),vn,sum_sub_distrib,sum_neg_distrib,sum_add_distrib,sum_const,card_univ,Fintype.card_fin,nsmul_eq_mul,Nat.cast_ofNat] at s ⊢
    --> s : 12 * mu ≤ ∑ x_1, LL (x x_1) + ∑ x_1, ons (x x_1) (w x_1)
    --> ⊢ 12 * mu - DD / 2 + NR + (-∑ x_1, ∑ j ∈ range 6, Z j / ‖x x_1 - RR j‖ - ∑ x_1, LL (x x_1)) ≤ ∑ x_1, ∑ j < x_1, 1 / ‖x x_1 - x j‖ - ∑ x_1, ∑ j ∈ range 6, Z j / ‖x x_1 - RR j‖ + NR
    linarith
  rw [integral_add (by fp) (by fp),integral_const_mul,integral_finsetSum _ (fun _ _=>by fp)] at b
  --> b : ((12 * mu - DD / 2 + NR) * ∫ (a : Fin 12 → Space), u a ^ 2) + ∑ i, ∫ (a : Fin 12 → Space), v (a i) * u a ^ 2 ≤ …
  rw [energy_eq wp tu,EL]
  --> ⊢ (12 * mu - 2 * TR - DD / 2 + NR) * ∫ (x : Fin 12 → Space), u x ^ 2 ≤ ∑ i, (∫ (x : Config 12), gradSqOf i u x) / (2 * (molecule 12 6 nuclei).mass i) + ∫ (x : Fin 12 → Space), (molecule 12 6 nuclei).potential x * u x ^ 2
  simp only [show ∀i,(molecule 12 6 nuclei).mass i=1 from fun _=>rfl,mul_one]
  --> ⊢ … ≤ ∑ x, (∫ (x_1 : Config 12), gradSqOf x u x_1) / 2 + …
  rw [sum_add_distrib] at a
  linarith [mul_le_mul_of_nonneg_right t (show 0 ≤ ∫ x,u x^2 by positivity)]
end

-- Module Up
def Up.Facts : Prop :=
  (∀ «p» : ℕ, «p» < (49 : ℕ) → ((0 : ℝ) < (Numerics.«BB» «p» (3 : ℕ)))) ∧
  (∀ «i» : ℕ, «i» < (6 : ℕ) → ((0 : ℝ) < (Numerics.«WW» «i» «i»))) ∧
  True
section
open QM Finset Numerics

noncomputable def bs (p:ℕ) := gto (BB p 3) (.toLp 2 fun k=>BB p k) 0
lemma hs0 (a A b B F): hermiteSum a A 0 b B 0 F=(∏ k,qm_product a (A k) 0 b (B k) 0 0)*F 0 := by
  have : (![0,0,0]:Fin 3→ℕ)=0 := by decide
  simp [hermiteSum,Fin.prod_univ_three,mul_assoc,this]
lemma hc0 (p:ℝ) (x:Space): hermiteCoulomb 0 p 0 x=boys 0 (p*∑ k,x k^2) := by
  have a (x:ℝ):qm_gauss_coefficient 0 0 x=1 := by rw [qm_gauss_coefficient]; simp
  have b (x e t:ℝ):qm_boys_down 0 0 x e t=t := by rw [qm_boys_down]; /-> ⊢ (if 0 = 0 then t else (2 * x * qm_boys_down (0 + 1) (0 - 1) x e t + e) / (2 * ↑0 + 1)) = t -/ simp
  simp [hermiteCoulomb_eq,qm_hermite_coulomb,a,b,Fin.sum_univ_three]
lemma upper (h:Up.Facts): quantity ≤ EU := by
  obtain ⟨ha,hw,_⟩ := h
  --> ha : ∀ p < 49, 0 < BB p 3;  hw : ∀ i < 6, 0 < WW i i;  right✝ : True
  have hb:∀p<49,Trial (bs p) := fun p hp=>by have := ha p hp; unfold bs; /-> p : ℕ;  hp : p < 49;  this : 0 < BB p 3  ⊢ Trial (gto (BB p 3) (WithLp.toLp 2 fun k => BB p ↑k) 0) -/ fun_prop (disch:=assumption)
  have ps {p q} (hp:p<49) (hq:q<49):0<BB p 3+BB q 3 := add_pos (ha p hp) (ha q hq)
  have o:Orbitals 6 (combine 49 bs UU) := orbitals_of_gramSchmidt hb SS CC WW
    (fun p hp q hq=>by unfold bs SS; rw [gto_overlap (ps hp hq),prod_range]; /-> p : ℕ;  hp : p < 49;  q : ℕ;  hq : q < 49  ⊢ ∏ k, qm_overlap (BB p 3) ((WithLp.toLp 2 fun k => BB p ↑k).ofLp k) (0 k) (BB q 3) ((WithLp.toLp 2 fun k => BB q ↑k).ofLp k) (0 k) = ∏ i, qm_overlap (BB p 3) (BB p ↑i) 0 (BB q 3) (BB q ↑i) 0 -/ rfl)
    (fun j _ i _=>by rw [WW]; try simp only [←sum_attach (range i) (fun k=>WW k j*WW k i/WW k k)])
    (fun i p=>by rw [UU]; try simp only [←sum_attach (range i) (fun k=>WW k i/√(WW k k)*UU k p)]) hw
  obtain ⟨t,p,n⟩ := occupy_spec (N:=12) o o rfl
  --> t : Trial (occupy 12 6 (combine 49 bs UU) (combine 49 bs UU))
  --> p : Pauli 6 (occupy 12 6 (combine 49 bs UU) (combine 49 bs UU))
  --> n : ∫ (x : Config 12), occupy 12 6 (combine 49 bs UU) (combine 49 bs UU) x ^ 2 = 1
  refine (regular_molecule 12 6 nuclei).groundEnergy_le ((smoothable_pauli 6).admits t p) (by rw [n]; simp) ?_
  --> ⊢ (molecule 12 6 nuclei).energy (occupy 12 6 (combine 49 bs UU) (combine 49 bs UU)) ≤ EU * ∫ (x : Config 12), occupy 12 6 (combine 49 bs UU) (combine 49 bs UU) x ^ 2
  rw [n,mul_one,←form_self,(elements_molecule 12 6 nuclei).density (P:=PP) (Q:=PP) hb o o rfl (fun _ _=>rfl) (fun _ _=>rfl),nr,EU]
  refine le_of_eq (congrArg₂ (fun a b:ℝ=>NR+a+b/2) ?_ ?_)
  --> ⊢ ∑ p ∈ range 49, ∑ q ∈ range 49, (PP p q + PP p q) * form₁ (fun y => -(List.map (fun n => n.1 / ‖y - n.2‖) nuclei).sum) (bs p) (bs q) = ∑ p ∈ range 49, ∑ q ∈ range 49, (PP p q + PP p q) * hh p q
  all_goals refine sum_congr rfl fun p hp=>sum_congr rfl fun q hq=>?_
  --> p : ℕ;  hp : p ∈ range 49;  q : ℕ;  hq : q ∈ range 49  ⊢ … = (PP p q + PP p q) * hh p q
  all_goals rw [mem_range] at hp hq
  --> hp : p < 49;  hq : q < 49
  · congr 1
    --> ⊢ form₁ (fun y => -(List.map (fun n => n.1 / ‖y - n.2‖) nuclei).sum) (bs p) (bs q) = hh p q
    have a:=hb p hp
    --> a : Trial (bs p)
    have b:=hb q hq
    --> b : Trial (bs q)
    simp only [nuc,sum_nucleiOf,RR_eq]
    --> ⊢ form₁ (fun y => -∑ x ∈ range 6, Z x / ‖y - RR x‖) (bs p) (bs q) = hh p q
    rw [form₁_eq (by fun_prop) a b]
    --> ⊢ ∑ k, (∫ (x : Space), pd (unit k) (bs p) x * pd (unit k) (bs q) x) / 2 + ∫ (x : Space), (-∑ x_1 ∈ range 6, Z x_1 / ‖x - RR x_1‖) * (bs p x * bs q x) = hh p q
    have e (x:Space):(-∑ j∈range 6,Z j/‖x-RR j‖)*(bs p x*bs q x)= -∑ j∈range 6,Z j*(1/‖x-RR j‖*(bs p x*bs q x)) := by
      simp [sum_mul,div_eq_mul_inv,mul_assoc]
    simp only [e]
    --> ⊢ … + ∫ (x : Space), -∑ j ∈ range 6, Z j * (1 / ‖x - RR j‖ * (bs p x * bs q x)) = hh p q
    rw [integral_neg,integral_finsetSum _ (fun j _=>by fun_prop)]
    --> ⊢ … + -∑ i ∈ range 6, ∫ (a : Space), Z i * (1 / ‖a - RR i‖ * (bs p a * bs q a)) = hh p q
    simp only [integral_const_mul,bs,gto_slopes (ps hp hq),gto_coulomb (ps hp hq),hs0,hc0]
    simp only [hh,pk,prod_range,sum_range,Fin.val_inj]
    rfl
  --> hp : p < 49;  hq : q < 49
  --> ⊢ ∑ r ∈ range 49, ∑ s ∈ range 49, ((PP p q + PP p q) * (PP r s + PP r s) - PP p s * PP q r - PP p s * PP q r) * ∫ (y : Space) (z : Space), (bs p * bs q) y * (bs r * bs s) z / ‖y - z‖ = ∑ r ∈ range 49, ∑ s ∈ range 49, ((PP p q + PP p q) * (PP r s + PP r s) - PP p s * PP q r - PP p s * PP q r) * gg p q r s
  · refine sum_congr rfl fun r hr=>sum_congr rfl fun s hs=>?_
    --> r : ℕ;  hr : r ∈ range 49;  s : ℕ;  hs : s ∈ range 49
    --> ⊢ ((PP p q + PP p q) * (PP r s + PP r s) - PP p s * PP q r - PP p s * PP q r) * ∫ (y : Space) (z : Space), (bs p * bs q) y * (bs r * bs s) z / ‖y - z‖ = ((PP p q + PP p q) * (PP r s + PP r s) - PP p s * PP q r - PP p s * PP q r) * gg p q r s
    rw [mem_range] at hr hs
    --> hr : r < 49;  hs : s < 49
    congr 1
    --> ⊢ ∫ (y : Space) (z : Space), (bs p * bs q) y * (bs r * bs s) z / ‖y - z‖ = gg p q r s
    simp only [Pi.mul_apply,bs,gto_repulsion (ps hp hq) (ps hr hs),hs0,add_zero,hc0,Pi.zero_apply,pow_zero,one_mul,gg,pk,prod_range,sum_range]
    rfl
end

-- Module Main
def Main.Facts : Prop :=
  (((-(34.8278 : ℝ)) ≤ (Numerics.«EL»)) ∧ ((Numerics.«EU») < (-(24.3876 : ℝ)))) ∧
  True
theorem Facts.Cell (h : _root_.Facts) : Cell.Facts :=
  ⟨h.1, h.2.1, h.2.2.1, h.2.2.2.1, h.2.2.2.2.1, h.2.2.2.2.2.1, trivial⟩
theorem Facts.Low (h : _root_.Facts) : Low.Facts :=
  ⟨h.2.2.2.2.2.2.1, h.2.2.2.2.2.2.2.1, trivial⟩
theorem Facts.Up (h : _root_.Facts) : Up.Facts :=
  ⟨h.2.2.2.2.2.2.2.2.1, h.2.2.2.2.2.2.2.2.2.1, trivial⟩
theorem Facts.Main (h : _root_.Facts) : Main.Facts :=
  ⟨h.2.2.2.2.2.2.2.2.2.2.1, trivial⟩
section
theorem main : Facts → Claim (-34.8278) ∧ ¬Claim (-24.3876) := fun h=>⟨le_trans h.Main.1.1 (lower h.Cell h.Low),not_le.2 ((upper h.Up).trans_lt h.Main.1.2)⟩
end
```
